# Atomisation energy of BeH₂: bounds proved in Lean

## Problem

I want rigorous lower and upper bounds on the atomisation energy of beryllium hydride (BeH₂), in hartree. That is the sum of its isolated neutral atoms' ground-state energies minus its own. The Hamiltonian is the nonrelativistic Coulomb one, with fixed point nuclei, and each energy includes their repulsion. The Lean file below gives their positions in bohr. Each energy is the infimum over states of every spin.

## Result

The exact value is between -0.8465 and 3.616.

## The claim in Lean 4

```lean
import Mathlib

open MeasureTheory

abbrev Space := EuclideanSpace ℝ (Fin 3)

/-- `N` quantum particles: their masses, their potential energy, and a condition on their wave function. -/
structure Particles (N : ℕ) where
  mass : Fin N → ℝ
  potential : (Fin N → Space) → ℝ
  Allowed : ((Fin N → Space) → ℝ) → Prop

def Particles.IsState {N : ℕ} (S : Particles N) (ψ : (Fin N → Space) → ℝ) : Prop :=
  ContDiff ℝ (⊤ : ℕ∞) ψ ∧ HasCompactSupport ψ ∧ S.Allowed ψ ∧ ∫ x, ψ x ^ 2 = 1

noncomputable def kinetic {N : ℕ} (mass : Fin N → ℝ) (ψ : (Fin N → Space) → ℝ)
    (x : Fin N → Space) : ℝ :=
  ∑ i, ∑ k, fderiv ℝ ψ x (Pi.single i (EuclideanSpace.single k 1)) ^ 2 / (2 * mass i)

noncomputable def Particles.energy {N : ℕ} (S : Particles N) (ψ : (Fin N → Space) → ℝ) : ℝ :=
  ∫ x, (kinetic S.mass ψ x + S.potential x * ψ x ^ 2)

noncomputable def Particles.groundEnergy {N : ℕ} (S : Particles N) : ℝ :=
  sInf (S.energy '' {ψ | S.IsState ψ})

/-- The Pauli principle for electrons, of which the first `up` have spin up and the rest spin down. -/
def Pauli {N : ℕ} (up : ℕ) (ψ : (Fin N → Space) → ℝ) : Prop :=
  ∀ i j : Fin N, i ≠ j → (i.val < up ↔ j.val < up) → ∀ x, ψ (x ∘ Equiv.swap i j) = -ψ x

/-- The Coulomb energy of electrons at `x`, among nuclei given as (charge, position). -/
noncomputable def coulomb {N : ℕ} (nuclei : List (ℝ × Space)) (x : Fin N → Space) : ℝ :=
  ∑ i, ((∑ j ∈ Finset.Iio i, 1 / ‖x i - x j‖) - (nuclei.map fun n => n.1 / ‖x i - n.2‖).sum)

/-- The Coulomb repulsion of the nuclei, with each pair counted once. -/
noncomputable def nuclearRepulsion : List (ℝ × Space) → ℝ
  | [] => 0
  | n :: rest => (rest.map fun m => n.1 * m.1 / ‖n.2 - m.2‖).sum + nuclearRepulsion rest

/-- `N` electrons, `up` of them with spin up, among fixed nuclei. -/
noncomputable def molecule (N up : ℕ) (nuclei : List (ℝ × Space)) : Particles N where
  mass _ := 1
  potential x := coulomb nuclei x + nuclearRepulsion nuclei
  Allowed := Pauli up

/-- The same particles, with a further condition on their wave function. -/
def Particles.restrict {N : ℕ} (S : Particles N) (P : ((Fin N → Space) → ℝ) → Prop) : Particles N :=
  { S with Allowed := fun ψ => S.Allowed ψ ∧ P ψ }

/-- The same particles, with `V` added to their potential energy. -/
def Particles.perturb {N : ℕ} (S : Particles N) (V : (Fin N → Space) → ℝ) : Particles N :=
  { S with potential := fun x => S.potential x + V x }

/-- The energy levels, by the min-max principle. They are counted from 0, with multiplicity. -/
noncomputable def Particles.level {N : ℕ} (S : Particles N) (k : ℕ) : ℝ :=
  sInf {E | ∃ ψ : Fin (k + 1) → (Fin N → Space) → ℝ, ∀ c : Fin (k + 1) → ℝ, ∑ a, c a ^ 2 = 1 →
    S.IsState (∑ a, c a • ψ a) ∧ S.energy (∑ a, c a • ψ a) ≤ E}

noncomputable def mean {N : ℕ} (f ψ : (Fin N → Space) → ℝ) : ℝ :=
  ∫ x, f x * ψ x ^ 2

/-- The value of `A` in the ground state, or its least value if there are several: the lower limit of
`A ψ` as the energy of `ψ` tends to the lowest. -/
noncomputable def Particles.groundValue {N : ℕ} (S : Particles N) (A : ((Fin N → Space) → ℝ) → ℝ) : ℝ :=
  sSup {a | ∃ ε > 0, ∀ ψ, S.IsState ψ → S.energy ψ ≤ S.groundEnergy + ε → a ≤ A ψ}

noncomputable def hydrogen : List (ℝ × Space) :=
  [(1, !₂[0, 0, 0])]

noncomputable def beryllium : List (ℝ × Space) :=
  [(4, !₂[0, 0, 0])]

noncomputable def nuclei : List (ℝ × Space) :=
  [(4, !₂[0, 0, 0]), (1, !₂[0, 0, 2.507]), (1, !₂[0, 0, -2.507])]

noncomputable def quantity : ℝ :=
  2 * (molecule 1 1 hydrogen).groundEnergy
    + (molecule 4 2 beryllium).groundEnergy
    - (molecule 6 3 nuclei).groundEnergy

def Claim (bound : ℝ) : Prop :=
  bound ≤ quantity
```

## Numerical facts

These assertions were checked in ball arithmetic. The proof assumes them, as the proposition `Facts` about exact real numbers, with their definitions in the namespace `Numerics`. A body of `...` stands for an array in the certificate.

```python
# Left out here: 62 repetitive lines, which define qm_gauss_derivative, qm_gauss_coefficient, qm_boys_down, qm_hermite_coulomb, qm_expansion, qm_product, qm_overlap, qm_slopes, qm_triple.

def bh_h(s: Nat) -> Real: ...
def bh_al(s: Nat) -> Real: ...
def bh_w0(s: Nat) -> Real: ...
def bh_w1(s: Nat) -> Real: ...
def bh_e(s: Nat) -> Real: ...
def bh_c(s: Nat, k: Nat, i: Nat) -> Real: ...
def bh_b(s: Nat, k: Nat, i: Nat) -> Real: ...
def bh_q(s: Nat, k: Nat, i: Nat) -> Real: ...
def bh_v(s: Nat, k: Nat, i: Nat) -> Real: ...
def bh_T(s: Nat, i: Nat) -> Real: ...
def bh_g(s: Nat, i: Nat) -> Real: ...
def bh_t(s: Nat, j: Nat) -> Real: ...
def bh_n(s: Nat) -> Nat: ...
def bh_m(s: Nat) -> Nat: ...

def bh_lo(a: Real, b: Real, c: Real, d: Real) -> Real:
    return min(min(a * c, a * d), min(b * c, b * d))

def bh_hi(a: Real, b: Real, c: Real, d: Real) -> Real:
    return max(max(a * c, a * d), max(b * c, b * d))

# The field, its first two derivatives, and bounds on its curvature.
def bh_at(s: Nat, k: Nat, n: Nat, x: Real) -> Real:
    return sum((-bh_b(s, k, i))**n * bh_c(s, k, i) * exp(-bh_b(s, k, i) * x) for i in range(5))

@table(2, 2, 4)
def bh_curve(s: Nat, k: Nat, n: Nat) -> Real:
    return sum(abs((-bh_b(s, k, i))**n * bh_c(s, k, i)) for i in range(5))

# Bounds on the field f and on its derivative, between x and y.
def bh_flo(s: Nat, k: Nat, x: Real, y: Real) -> Real:
    return bh_at(s, k, 0, (x + y) / 2) - abs(bh_at(s, k, 1, (x + y) / 2)) * ((y - x) / 2) - bh_curve(s, k, 2) * ((y - x) / 2)**2

def bh_fhi(s: Nat, k: Nat, x: Real, y: Real) -> Real:
    return bh_at(s, k, 0, (x + y) / 2) + abs(bh_at(s, k, 1, (x + y) / 2)) * ((y - x) / 2) + bh_curve(s, k, 2) * ((y - x) / 2)**2

def bh_dlo(s: Nat, k: Nat, x: Real, y: Real) -> Real:
    return bh_at(s, k, 1, (x + y) / 2) - abs(bh_at(s, k, 2, (x + y) / 2)) * ((y - x) / 2) - bh_curve(s, k, 3) * ((y - x) / 2)**2

# softCoulomb(1 / sqrt(w), r)
def bh_soft(w: Real, r: Real) -> Real:
    return 2 / sqrt(w) / sqrt(pi) * boys(0, r**2 / w)

# The potential of the reference charges of type k, for widths from w to W and distances from x to y.
def bh_ulo(s: Nat, k: Nat, w: Real, W: Real, x: Real, y: Real) -> Real:
    return sum(0 if bh_q(s, k, i) == 0 else min(bh_q(s, k, i) * bh_soft(w + bh_v(s, k, i), x), bh_q(s, k, i) * bh_soft(W + bh_v(s, k, i), y)) for i in range(4))

def bh_C(s: Nat, r: Real) -> Real:
    return 1 / (1 + (bh_al(s) * r**2)**2)

# Bounds on twice the cosine between two radial directions, for distances x to y and z to w from centres d apart.
def bh_coslo(x: Real, y: Real, z: Real, w: Real, d: Real) -> Real:
    return max(-2, bh_lo(x**2 + z**2 - d**2, y**2 + w**2 - d**2, 1 / (x * z), 1 / (y * w))) if 0 < x * z else -2

def bh_coshi(x: Real, y: Real, z: Real, w: Real, d: Real) -> Real:
    return min(2, bh_hi(x**2 + z**2 - d**2, y**2 + w**2 - d**2, 1 / (x * z), 1 / (y * w))) if 0 < x * z else 2

# An upper bound on a product of three intervals.
def bh_three(a: Real, b: Real, c: Real, d: Real, e: Real, f: Real) -> Real:
    return bh_hi(bh_lo(a, b, c, d), bh_hi(a, b, c, d), e, f)

# The square of a number between a and b.
def bh_sq(a: Real, b: Real) -> Real:
    return max(a**2, b**2)

# (S f - h) / p, given a lower bound y on the numerator.
def bh_div(y: Real, p: Real, P: Real) -> Real:
    return y / P if 0 <= y else y / p

# Everything of one proton, but for the cross terms. S is between a and b, and the distance between p and P.
def bh_proton(s: Nat, a: Real, b: Real, p: Real, P: Real, w: Real, W: Real) -> Real:
    f = bh_flo(s, 1, p, P)
    g = bh_dlo(s, 1, p, P)
    return bh_div(min(a * f, b * f) - bh_h(s), p, P) + min(a * g, b * g) / 2 + bh_ulo(s, 1, w, W, p, P)

def bh_radial(s: Nat, r: Real, R: Real) -> Real:
    c = bh_C(s, R)
    C = bh_C(s, r)
    f = bh_flo(s, 0, r, R) - 4
    g = bh_dlo(s, 0, r, R)
    w = bh_w0(s) + bh_w1(s) * r**2
    W = bh_w0(s) + bh_w1(s) * R**2
    return (-2 * C + min(bh_al(s)**2 * r**3 * c * f, bh_al(s)**2 * R**3 * C * f) + min((1 - C) * g, (1 - c) * g) / 2
        - 2 * bh_al(s)**2 * R**2 * C**2 + bh_ulo(s, 0, w, W, r, R) - 1 / sqrt(2 * pi * w))

# The square of the whole field.
def bh_field(s: Nat, r: Real, R: Real, p: Real, P: Real, q: Real, Q: Real) -> Real:
    f = bh_flo(s, 0, r, R)
    F = bh_fhi(s, 0, r, R)
    g = bh_flo(s, 1, p, P)
    G = bh_fhi(s, 1, p, P)
    k = bh_flo(s, 1, q, Q)
    K = bh_fhi(s, 1, q, Q)
    return (bh_sq(f, F) + bh_sq(g, G) + bh_sq(k, K)
        + bh_three(f, F, g, G, bh_coslo(r, R, p, P, 2.507), bh_coshi(r, R, p, P, 2.507))
        + bh_three(f, F, k, K, bh_coslo(r, R, q, Q, 2.507), bh_coshi(r, R, q, Q, 2.507))
        + bh_three(g, G, k, K, bh_coslo(p, P, q, Q, 5.014), bh_coshi(p, P, q, Q, 5.014)))

def bh_qlo(r: Real, P: Real) -> Real:
    return sqrt(max(0, 2 * r**2 + 2 * 2.507**2 - P**2))

def bh_empty(r: Real, R: Real, p: Real, P: Real) -> Real:
    return max(max(2.507 - R - P, r - 2.507 - P), p**2 - R**2 - 2.507**2)

@table(2, 20000)
def bh_rad(s: Nat, i: Nat) -> Real:
    return bh_radial(s, bh_g(s, i), bh_g(s, i + 1)) if i < bh_n(s) else 0

def bh_cell(s: Nat, i: Nat, r: Real, R: Real, p: Real, P: Real) -> Real:
    q = bh_qlo(r, P)
    Q = bh_qlo(R, p)
    a = 1 - bh_C(s, r)
    b = 1 - bh_C(s, R)
    w = bh_w0(s) + bh_w1(s) * r**2
    W = bh_w0(s) + bh_w1(s) * R**2
    return (bh_rad(s, i) + bh_proton(s, a, b, p, P, w, W) + bh_proton(s, a, b, q, Q, w, W)
        - b * max(0, bh_field(s, r, R, p, P, q, Q)) / 2)

# The lower bound on the numerator has to be positive in cells that touch the proton.
def bh_safe(s: Nat, r: Real, R: Real, p: Real, P: Real) -> Real:
    f = bh_flo(s, 1, p, P)
    return min((1 - bh_C(s, r)) * f, (1 - bh_C(s, R)) * f) - bh_h(s)

# A lower bound beyond the mesh.
def bh_size(s: Nat, k: Nat, x: Real) -> Real:
    return sum(abs(bh_c(s, k, i)) * exp(-bh_b(s, k, i) * x) for i in range(5))

def bh_slope(s: Nat, k: Nat, x: Real) -> Real:
    return sum(abs(bh_b(s, k, i) * bh_c(s, k, i)) * exp(-bh_b(s, k, i) * x) for i in range(5))

def bh_neg(s: Nat, k: Nat) -> Real:
    return sum(max(0, -bh_q(s, k, i)) for i in range(4))

def bh_far(s: Nat, r: Real, p: Real) -> Real:
    return -(2 * bh_C(s, r) + (4 + bh_size(s, 0, r) + bh_neg(s, 0)) / r + bh_slope(s, 0, r) / 2 + 2 / (bh_al(s)**2 * r**6)
        + 1 / sqrt(2 * pi * (bh_w0(s) + bh_w1(s) * r**2)) + 2 * (bh_h(s) + bh_size(s, 1, p) + bh_neg(s, 1)) / p
        + bh_slope(s, 1, p) + (bh_size(s, 0, r) + 2 * bh_size(s, 1, p))**2 / 2)

assert all(0 < bh_al(s) and 0 < bh_w0(s) and 0 <= bh_w1(s) and 0 <= bh_h(s) and bh_n(s) <= 20000
    and 0 < bh_n(s) and 0 < bh_m(s) and bh_g(s, 0) <= 0 and 2.507 < bh_g(s, bh_n(s)) and bh_t(s, 0) <= 0
    and bh_g(s, bh_n(s)) + 2.507 <= bh_t(s, bh_m(s)) and bh_e(s) <= bh_far(s, bh_g(s, bh_n(s)), bh_g(s, bh_n(s)) - 2.507)
    for s in range(2))
assert all(0 <= bh_b(s, k, i) for s in range(2) for k in range(2) for i in range(5))
assert all(0 < bh_v(s, k, i) for s in range(2) for k in range(2) for i in range(4))
assert all(0 <= bh_g(s, i) and 0 <= bh_T(s, i) for s in range(2) for i in range(bh_n(s)))
assert all(0 <= bh_t(s, i) for s in range(2) for i in range(bh_m(s)))
assert all(all(0 < bh_empty(bh_g(s, i), bh_g(s, i + 1), bh_t(s, j), bh_t(s, j + 1))
    or ((0 < bh_t(s, j) or 0 <= bh_safe(s, bh_g(s, i), bh_g(s, i + 1), bh_t(s, j), bh_t(s, j + 1)))
    and 0 < bh_qlo(bh_g(s, i), bh_t(s, j + 1)) and bh_e(s) + bh_T(s, i) <= bh_cell(s, i, bh_g(s, i), bh_g(s, i + 1), bh_t(s, j), bh_t(s, j + 1)))
    for j in range(bh_m(s))) for s in range(2) for i in range(bh_n(s)))

def bh_mu(s: Nat) -> Real: ...
def bh_M(s: Nat) -> Real: ...

# The integral of exp(-8 r) over a ball.
def bh_mass(R: Real) -> Real:
    return pi / 64 * (1 - exp(-8 * R) * (1 + 8 * R + 32 * R**2))

def bh_shell(s: Nat, i: Nat) -> Real:
    return bh_C(s, bh_g(s, i)) * (bh_mass(bh_g(s, i + 1)) - bh_mass(bh_g(s, i))) / (bh_T(s, i) + bh_mu(s))**2

def bh_cost(s: Nat) -> Real:
    return bh_M(s) * (sum(bh_shell(s, i) for i in range(bh_n(s))) + (pi / 64 - bh_mass(bh_g(s, bh_n(s)))) / bh_mu(s)**2)

assert all(0 < bh_mu(s) and 0 < bh_M(s) and
    384 / pi * (sum(bh_T(s, i) * bh_shell(s, i) for i in range(bh_n(s))) + bh_mu(s)**2 / bh_M(s)) <= 1 for s in range(2))
assert all(bh_g(s, i) < bh_g(s, i + 1) for s in range(2) for i in range(bh_n(s)))

# Half the energy of the reference charges.
def bh_pair(s: Nat, k: Nat, l: Nat, d: Real) -> Real:
    return sum(bh_q(s, k, i) * bh_soft(bh_v(s, k, i) + bh_v(s, l, j), d) * bh_q(s, l, j) for i in range(4) for j in range(4))

def bh_self(s: Nat) -> Real:
    return (bh_pair(s, 0, 0, 0) + 2 * bh_pair(s, 1, 1, 0) + 4 * bh_pair(s, 0, 1, 2.507) + 2 * bh_pair(s, 1, 1, 5.014)) / 2

def up_n(u: Nat) -> Nat: ...
def up_o(u: Nat) -> Nat: ...
def up_a(u: Nat, p: Nat) -> Real: ...
def up_z(u: Nat, p: Nat) -> Real: ...
def up_C(u: Nat, i: Nat, p: Nat) -> Real: ...
def up_h(u: Nat) -> Real: ...

def up_K(a: Real, x: Real, b: Real, y: Real) -> Real:
    return exp(-(a * b / (a + b)) * (x - y)**2)

def up_overlap(a: Real, x: Real, b: Real, y: Real) -> Real:
    return up_K(a, x, b, y) * sqrt(pi / (a + b))**3

def up_kinetic(a: Real, x: Real, b: Real, y: Real) -> Real:
    return a * b / (a + b) * (3 - 2 * (a * b / (a + b)) * (x - y)**2) * up_overlap(a, x, b, y)

def up_nucleus(a: Real, x: Real, b: Real, y: Real, c: Real) -> Real:
    return 2 * pi / (a + b) * up_K(a, x, b, y) * boys(0, (a + b) * ((a * x + b * y) / (a + b) - c)**2)

def up_repulsion(a: Real, x: Real, b: Real, y: Real, c: Real, z: Real, d: Real, w: Real) -> Real:
    return (2 * pi**2 * sqrt(pi / (a + b + (c + d))) / ((a + b) * (c + d)) * up_K(a, x, b, y) * up_K(c, z, d, w)
        * boys(0, (a + b) * (c + d) / (a + b + (c + d)) * ((a * x + b * y) / (a + b) - (c * z + d * w) / (c + d))**2))

@table(2, 64, 64)
def up_S(u: Nat, p: Nat, q: Nat) -> Real:
    return up_overlap(up_a(u, p), up_z(u, p), up_a(u, q), up_z(u, q)) if p < up_n(u) and q < up_n(u) else 0

@table(2, 64, 64)
def up_H(u: Nat, p: Nat, q: Nat) -> Real:
    return (up_kinetic(up_a(u, p), up_z(u, p), up_a(u, q), up_z(u, q))
        - 4 * up_nucleus(up_a(u, p), up_z(u, p), up_a(u, q), up_z(u, q), 0)
        - up_h(u) * up_nucleus(up_a(u, p), up_z(u, p), up_a(u, q), up_z(u, q), 2.507)
        - up_h(u) * up_nucleus(up_a(u, p), up_z(u, p), up_a(u, q), up_z(u, q), -2.507)) if p < up_n(u) and q < up_n(u) else 0

@table(2, 3, 3)
def up_W(u: Nat, i: Nat, j: Nat) -> Real:
    return sum(up_C(u, j, p) * sum(up_S(u, p, q) * up_C(u, i, q) for q in range(up_n(u))) for p in range(up_n(u))) - sum(
        up_W(u, k, j) * up_W(u, k, i) / up_W(u, k, k) for k in range(i))

@table(2, 3, 64)
def up_U(u: Nat, i: Nat, p: Nat) -> Real:
    return ((up_C(u, i, p) - sum(up_W(u, k, i) / sqrt(up_W(u, k, k)) * up_U(u, k, p) for k in range(i)))
        / sqrt(up_W(u, i, i)))

@table(2, 64, 64)
def up_P(u: Nat, p: Nat, q: Nat) -> Real:
    return sum(up_U(u, i, p) * up_U(u, i, q) for i in range(up_o(u)))

def up_E(u: Nat) -> Real:
    return (sum((up_P(u, p, q) + up_P(u, p, q)) * up_H(u, p, q) for p in range(up_n(u)) for q in range(up_n(u)))
        + sum(((up_P(u, p, q) + up_P(u, p, q)) * (up_P(u, r, s) + up_P(u, r, s)) - up_P(u, p, s) * up_P(u, q, r) - up_P(u, p, s) * up_P(u, q, r))
            * up_repulsion(up_a(u, p), up_z(u, p), up_a(u, q), up_z(u, q), up_a(u, r), up_z(u, r), up_a(u, s), up_z(u, s))
            for p in range(up_n(u)) for q in range(up_n(u)) for r in range(up_n(u)) for s in range(up_n(u))) / 2)

assert all(up_n(u) <= 64 and up_o(u) <= 3 for u in range(2))
assert all(0 < up_a(u, p) for u in range(2) for p in range(up_n(u)))
assert all(0 < up_W(u, i, i) for u in range(2) for i in range(up_o(u)))

# The mean distance between two pairs of Gaussians, from exponents and centres.
def pa_K(a: Real, b: Real, x: Real, y: Real, z: Real) -> Real:
    return exp(-(a * b / (a + b)) * (x**2 + y**2 + z**2))

def pa_r(p: Real, q: Real, x: Real, y: Real, z: Real) -> Real:
    t = p * q / (p + q) * (x**2 + y**2 + z**2)
    return sqrt(pi / (p + q))**3 * (2 * pi / (p * q / (p + q))**2) * ((t + 1 / 2) * boys(0, t) + exp(-t) / 2)

# The multipliers of the conditions G and Q. The last row of G belongs to the state itself.
def ce_G(i: Nat, j: Nat) -> Real: ...
def ce_Q(i: Nat, j: Nat) -> Real: ...
def ce_slack() -> Real: ...

def ce_const(n: Nat) -> Real:
    return (ce_G(n * n, n * n) + sum(ce_Q(p * n + q, p * n + q) - ce_Q(p * n + q, q * n + p) for p in range(n) for q in range(n))
        + ce_slack() * n)

# What is left for the two-body density matrix, if half of the interaction is h.
def ce_two(n: Nat, h: Real, p: Nat, q: Nat, r: Nat, s: Nat) -> Real:
    return h + ce_G(p * n + s, r * n + q) - ce_Q(r * n + s, p * n + q)

# What is left for the one-body density matrix.
def ce_one(n: Nat, k: Real, a: Nat, b: Nat) -> Real:
    return (ce_slack() if a == b else 0) - k - ce_G(n * n, a * n + b) - ce_G(a * n + b, n * n) - sum(
        ce_G(a * n + t, b * n + t) - ce_Q(t * n + b, t * n + a) - ce_Q(b * n + t, a * n + t)
        + ce_Q(t * n + b, a * n + t) + ce_Q(b * n + t, t * n + a) for t in range(n))

def ce_pair(p: Nat, q: Nat, r: Nat, s: Nat) -> Real:
    return (1 if p == r and q == s else 0) + (1 if p == s and q == r else 0)

def be_n() -> Nat: ...
def be_M() -> Nat: ...
def be_m() -> Nat: ...
def be_sh() -> Nat: ...
def be_a(i: Nat) -> Real: ...
def be_A(i: Nat, k: Nat) -> Real: ...
def be_C(p: Nat, i: Nat) -> Real: ...
def be_Y(i: Nat, j: Nat) -> Real: ...
def be_eps() -> Real: ...
def be_eta() -> Real: ...

be_nn = be_n() * be_n()
be_MM = be_M() * be_M()

def be_K(i: Nat, j: Nat) -> Real:
    return pa_K(be_a(i), be_a(j), be_A(i, 0) - be_A(j, 0), be_A(i, 1) - be_A(j, 1), be_A(i, 2) - be_A(j, 2))

def be_P(i: Nat, j: Nat, k: Nat) -> Real:
    return (be_a(i) * be_A(i, k) + be_a(j) * be_A(j, k)) / (be_a(i) + be_a(j))

# Overlaps, and the energy in the field of a charge of 4.
def be_s(i: Nat, j: Nat) -> Real:
    return be_K(i, j) * sqrt(pi / (be_a(i) + be_a(j)))**3

def be_h(i: Nat, j: Nat) -> Real:
    a = be_a(i) * be_a(j) / (be_a(i) + be_a(j))
    r = (be_A(i, 0) - be_A(j, 0))**2 + (be_A(i, 1) - be_A(j, 1))**2 + (be_A(i, 2) - be_A(j, 2))**2
    return a * (3 - 2 * a * r) * be_s(i, j) - 4 * (2 * pi / (be_a(i) + be_a(j)) * be_K(i, j)
        * boys(0, (be_a(i) + be_a(j)) * (be_P(i, j, 0)**2 + be_P(i, j, 1)**2 + be_P(i, j, 2)**2)))

@table(be_nn, be_nn)
def be_G(u: Nat, v: Nat) -> Real:
    return be_K(u // be_n(), u % be_n()) * be_K(v // be_n(), v % be_n()) * pa_r(
        be_a(u // be_n()) + be_a(u % be_n()), be_a(v // be_n()) + be_a(v % be_n()),
        be_P(u // be_n(), u % be_n(), 0) - be_P(v // be_n(), v % be_n(), 0),
        be_P(u // be_n(), u % be_n(), 1) - be_P(v // be_n(), v % be_n(), 1),
        be_P(u // be_n(), u % be_n(), 2) - be_P(v // be_n(), v % be_n(), 2))

def be_D(p: Nat, u: Nat) -> Real:
    return be_C(p // be_M(), u // be_n()) * be_C(p % be_M(), u % be_n())

@table(be_MM, be_nn)
def be_H(p: Nat, v: Nat) -> Real:
    return sum(be_D(p, u) * be_G(u, v) for u in range(be_nn))

@table(be_MM, be_MM)
def be_R(p: Nat, q: Nat) -> Real:
    return sum(be_H(p, v) * be_D(q, v) for v in range(be_nn))

# The matrix of distances, between pairs of modes.
def be_r(i: Nat, j: Nat) -> Real:
    return be_R(i // be_M() * be_M() + j // be_M(), i % be_M() * be_M() + j % be_M())

@table(be_MM, be_MM)
def be_Z(i: Nat, j: Nat) -> Real:
    return sum(be_r(i, k) * be_Y(k, j) for k in range(be_MM))

@table(be_MM, be_MM)
def be_F(i: Nat, j: Nat) -> Real:
    return 2 * be_Y(i, j) - sum(be_Y(k, i) * be_Z(k, j) for k in range(be_MM))

@table(be_M(), be_M())
def be_S(p: Nat, q: Nat) -> Real:
    return sum(be_C(p, i) * be_s(i, j) * be_C(q, j) for i in range(be_n()) for j in range(be_n()))

# The energy of hydrogen's first free level, with a charge of 4.
def be_e() -> Real:
    return -(4 / (real(be_sh()) + 1))**2 / 2

@table(be_M(), be_M())
def be_B(p: Nat, q: Nat) -> Real:
    return be_e() * be_S(p, q) - sum(be_C(p, i) * be_h(i, j) * be_C(q, j) for i in range(be_n()) for j in range(be_n()))

def be_k(p: Nat, q: Nat) -> Real:
    return (1 + be_eps()) * be_B(p // 2, q // 2) if p % 2 == q % 2 and p // 2 < be_m() and q // 2 < be_m() else 0

def be_f(p: Nat, q: Nat, r: Nat, s: Nat) -> Real:
    return be_F(p // 2 * be_M() + q // 2, r // 2 * be_M() + s // 2) / 2 if p % 2 == r % 2 and q % 2 == s % 2 else 0

be_N = 2 * be_M()

def be_z(p: Nat, q: Nat, r: Nat, s: Nat) -> Real:
    return ce_two(be_N, be_f(p, q, r, s), p, q, r, s)

def be_total() -> Real:
    return 4 * (be_e() - (1 + 1 / be_eps()) * be_eta()) - ce_const(be_N)

assert 0 < be_eps() and be_eps() <= 1 and be_m() <= be_M() and 0 <= ce_slack()
assert all(0 < be_a(i) for i in range(be_n()))
assert sum((real(k) + 1)**2 * (be_e() + (4 / (real(k) + 1))**2 / 2) for k in range(be_sh())) - sum(be_B(i, i) for i in range(be_m())) <= be_eta()
assert psd(be_m(), lambda p, q: (1 if p == q else 0) - be_S(p, q))
assert psd(be_N, lambda p, q: (1 if p == q else 0) - (be_S(p // 2, q // 2) if p % 2 == q % 2 else 0))
assert psd(be_N * be_N + 1, lambda i, j: ce_G(i, j))
assert psd(be_N * be_N, lambda i, j: ce_Q(i, j))
assert psd(be_N * be_N, lambda i, j: (be_z(i // be_N, i % be_N, j // be_N, j % be_N) - be_z(i % be_N, i // be_N, j // be_N, j % be_N)
    - be_z(i // be_N, i % be_N, j % be_N, j // be_N) + be_z(i % be_N, i // be_N, j % be_N, j // be_N)) / 4
    + ce_pair(i // be_N, i % be_N, j // be_N, j % be_N))
assert psd(be_N, lambda a, b: ce_one(be_N, be_k(a, b), a, b))

def bh_lower(s: Nat, N: Nat) -> Real:
    return N * bh_e(s) - 2 * bh_cost(s) - bh_self(s)

def bh_vnn() -> Real:
    return 4 * 1 / 2.507 + (4 * 1 / 2.507 + (1 * 1 / 5.014))

assert bh_h(0) == 0 and bh_h(1) == 1 and up_h(0) == 0 and up_h(1) == 1 and up_o(0) == 2 and up_o(1) == 3
assert show(-1 + be_total() - (bh_vnn() + up_E(1))) >= -0.8465
assert show(-1 + up_E(0) - (bh_vnn() + bh_lower(1, 6))) < 3.616
```

The certificate's arrays, by value or by size: bh_h = [0.0, 1.0]; bh_al = [0.244, 0.46541299178191653]; bh_w0 = [0.119, 0.1385971669684791]; bh_w1 = [0.39, 0.2762628368601464]; bh_e = [-0.5447815854194858, -0.6786735587391372]; bh_c: 2 × 2 × 5; bh_b: 2 × 2 × 5; bh_q: 2 × 2 × 4; bh_v: 2 × 2 × 4; bh_T: 2 × 3099; bh_g: 2 × 3099; bh_t: 2 × 2238; bh_n = [2956, 3098]; bh_m = [11, 2237]; bh_mu = [4.547194495284531, 4.172909562709925]; bh_M = [3302.45926743736, 2989.140710619625]; up_n = [13, 40]; up_o = [2, 3]; up_a: 2 × 64; up_z: 2 × 64; up_C: 2 × 3 × 64; up_h = [0.0, 1.0]; be_n = 68; be_M = 12; be_m = 5; be_sh = 2; be_a: 68; be_A: 68 × 3; be_C: 12 × 68; be_Y: 144 × 144; be_eps = 0.0009753901614535188; be_eta = 3.900682464947318e-06; ce_G: 577 × 577; ce_Q: 576 × 576; ce_slack = 3.2978606662177994e-05.

The calls to `show` printed:

```text
[-0.8464902526357751039475276 +/- 1.73e-26]
[3.615915583661470167467927 +/- 9.36e-26]
```

## Proof

Comments that start with `-->` or `/->` are Lean's own output: what is new in the first goal and its hypotheses before the next tactic, apart from very long entries. In them, … is a subterm that hasn't changed since that goal or hypothesis was last shown.

```lean
-- Left out here: 1354 repetitive declarations (Config, unit, unitOf, …, Facts).
section
noncomputable section
namespace BH
open QM Numerics Real Finset

theorem min_mul_le {a b c x : ℝ} (h : a ≤ x) (h' : x ≤ b) : min (c * a) (c * b) ≤ c * x := by
  rcases le_total 0 c with hc | hc
  --> hc : 0 ≤ c
  · exact (min_le_left _ _).trans (mul_le_mul_of_nonneg_left h hc)
  --> hc : c ≤ 0
  · exact (min_le_right _ _).trans (mul_le_mul_of_nonpos_left h' hc)

theorem le_max_mul {a b c x : ℝ} (h : a ≤ x) (h' : x ≤ b) : c * x ≤ max (c * a) (c * b) := by
  rcases le_total 0 c with hc | hc
  --> hc : 0 ≤ c
  · exact (mul_le_mul_of_nonneg_left h' hc).trans (le_max_right _ _)
  --> hc : c ≤ 0
  · exact (mul_le_mul_of_nonpos_left h hc).trans (le_max_left _ _)

theorem lo_le {a b c d x y : ℝ} (h : a ≤ x) (h' : x ≤ b) (k : c ≤ y) (k' : y ≤ d) : bh_lo a b c d ≤ x * y := by
  have h1 := min_mul_le (c := a) k k'
  have h2 := min_mul_le (c := b) k k'
  have h3 := min_mul_le (c := y) h h'
  rw [mul_comm y, mul_comm y, mul_comm y] at h3
  unfold bh_lo
  rcases min_choice (a * y) (b * y) with e | e <;> rw [e] at h3
  · exact (min_le_left _ _).trans (h1.trans h3)
  · exact (min_le_right _ _).trans (h2.trans h3)

theorem le_hi {a b c d x y : ℝ} (h : a ≤ x) (h' : x ≤ b) (k : c ≤ y) (k' : y ≤ d) : x * y ≤ bh_hi a b c d := by
  have h1 := le_max_mul (c := a) k k'
  have h2 := le_max_mul (c := b) k k'
  have h3 := le_max_mul (c := y) h h'
  rw [mul_comm y, mul_comm y, mul_comm y] at h3
  unfold bh_hi
  rcases max_choice (a * y) (b * y) with e | e <;> rw [e] at h3
  · exact h3.trans (h1.trans (le_max_left _ _))
  · exact h3.trans (h2.trans (le_max_right _ _))

theorem lo_comm (a b c d : ℝ) : bh_lo a b c d = bh_lo a b d c := by
  unfold bh_lo; /-> ⊢ min (min (a * c) (a * d)) (min (b * c) (b * d)) = min (min (a * d) (a * c)) (min (b * d) (b * c)) -/ rw [min_comm (a * c), min_comm (b * c)]

theorem hi_comm (a b c d : ℝ) : bh_hi a b c d = bh_hi a b d c := by
  unfold bh_hi; /-> ⊢ max (max (a * c) (a * d)) (max (b * c) (b * d)) = max (max (a * d) (a * c)) (max (b * d) (b * c)) -/ rw [max_comm (a * c), max_comm (b * c)]

theorem le_three {a b c d e f x y z : ℝ} (h : a ≤ x) (h' : x ≤ b) (k : c ≤ y) (k' : y ≤ d) (l : e ≤ z) (l' : z ≤ f) :
    x * y * z ≤ bh_three a b c d e f := le_hi (lo_le h h' k k') (le_hi h h' k k') l l'

theorem le_sq {a b x : ℝ} (h : a ≤ x) (h' : x ≤ b) : x ^ 2 ≤ bh_sq a b := by
  unfold bh_sq
  --> ⊢ x ^ 2 ≤ max (a ^ 2) (b ^ 2)
  rcases le_total 0 x with hx | hx
  --> hx : 0 ≤ x
  · exact le_max_of_le_right (by nlinarith)
  --> hx : x ≤ 0
  · exact le_max_of_le_left (by nlinarith)

/-- The strength of a radial field. -/
def fld (s k : ℕ) (x : ℝ) : ℝ := ∑ i ∈ range 5, bh_c s k i * exp (-bh_b s k i * x)
def fld' (s k : ℕ) (x : ℝ) : ℝ := ∑ i ∈ range 5, -bh_b s k i * bh_c s k i * exp (-bh_b s k i * x)

variable {s k i j : ℕ} {x y r r0 r1 p p0 p1 q q0 q1 w W w' d : ℝ}

theorem exp_mem {b : ℝ} (hb : 0 ≤ b) (h : r0 ≤ r) (h' : r ≤ r1) : exp (-b * r1) ≤ exp (-b * r) ∧ exp (-b * r) ≤ exp (-b * r0) :=
  ⟨exp_le_exp.2 (by nlinarith), exp_le_exp.2 (by nlinarith)⟩

theorem taylor_exp {b : ℝ} (hb : 0 ≤ b) {r m : ℝ} (hr : 0 ≤ r) (hm : 0 ≤ m) :
    |exp (-b * r) - exp (-b * m) * (1 - b * (r - m))| ≤ b ^ 2 * (r - m) ^ 2 := by
  set t := -b * (r - m) with ht
  have e : exp (-b * r) = exp (-b * m) * exp t := by rw [← exp_add]; congr 1; rw [ht]; /-> ⊢ -b * r = -b * m + -b * (r - m) -/ ring
  have e1 : exp (-b * m) ≤ 1 := exp_le_one_iff.2 (by nlinarith)
  have e2 : exp (-b * r) ≤ 1 := exp_le_one_iff.2 (by nlinarith)
  have p := exp_pos (-b * m)
  --> p : 0 < rexp (-b * m)
  have q := exp_pos (-b * r)
  --> q : 0 < rexp (-b * r)
  have l := add_one_le_exp t
  --> l : t + 1 ≤ rexp t
  have f : exp (-b * r) - exp (-b * m) * (1 - b * (r - m)) = exp (-b * m) * (exp t - 1 - t) := by rw [e, ht]; /-> ⊢ rexp (-b * m) * rexp (-b * (r - m)) - rexp (-b * m) * (1 - b * (r - m)) = rexp (-b * m) * (rexp (-b * (r - m)) - 1 - -b * (r - m)) -/ ring
  have sq : b ^ 2 * (r - m) ^ 2 = t ^ 2 := by rw [ht]; /-> ⊢ b ^ 2 * (r - m) ^ 2 = (-b * (r - m)) ^ 2 -/ ring
  rw [f, sq, abs_of_nonneg (mul_nonneg p.le (by linarith))]
  --> ⊢ rexp (-b * m) * (rexp t - 1 - t) ≤ t ^ 2
  rcases le_total t 0 with h | h
  --> h : t ≤ 0
  · have k := quadratic_le_exp_of_nonneg (x := -t) (by linarith)
    --> k : 1 + -t + (-t) ^ 2 / 2 ≤ rexp (-t)
    have : exp t - 1 - t ≤ t ^ 2 := by
      have h1 : exp t * exp (-t) = 1 := by rw [← exp_add]; /-> ⊢ rexp (t + -t) = 1 -/ simp
      have h2 : exp t * (1 + -t + (-t) ^ 2 / 2) ≤ 1 := by
        exact (mul_le_mul_of_nonneg_left k (exp_pos t).le).trans h1.le
      have h3 : 0 < 1 + -t + (-t) ^ 2 / 2 := by nlinarith
      have h4 : 1 ≤ (1 + t + t ^ 2 / 2) * (1 + -t + (-t) ^ 2 / 2) := by nlinarith [sq_nonneg (t ^ 2)]
      have h5 : exp t ≤ 1 + t + t ^ 2 / 2 := le_of_mul_le_mul_right (h2.trans h4) h3
      nlinarith [sq_nonneg t]
    nlinarith [sq_nonneg t]
  --> h : 0 ≤ t
  · have k := add_one_le_exp (-t)
    --> k : -t + 1 ≤ rexp (-t)
    have h1 : exp t * exp (-t) = 1 := by rw [← exp_add]; simp
    have : exp t - 1 - t ≤ t ^ 2 * exp t := by
      have h2 : (1 - t ^ 2) * exp t ≤ 1 + t := by
        rcases le_total t 1 with h3 | h3
        --> h3 : t ≤ 1
        · have : exp t * (1 - t) ≤ 1 := by
            exact (mul_le_mul_of_nonneg_left (by linarith) (exp_pos t).le).trans h1.le
          nlinarith
        --> h3 : 1 ≤ t
        · have := mul_nonneg (by nlinarith : 0 ≤ t ^ 2 - 1) (exp_pos t).le
          --> this : 0 ≤ (t ^ 2 - 1) * rexp t
          linarith
      linarith
    calc exp (-b * m) * (exp t - 1 - t) ≤ exp (-b * m) * (t ^ 2 * exp t) := mul_le_mul_of_nonneg_left this p.le
      _ = t ^ 2 * exp (-b * r) := by rw [e]; /-> ⊢ rexp (-b * m) * (t ^ 2 * rexp t) = t ^ 2 * (rexp (-b * m) * rexp t) -/ ring
      _ ≤ _ := mul_le_of_le_one_right (sq_nonneg t) e2

theorem taylor_at (hb : ∀ i < 5, 0 ≤ bh_b s k i) (n : ℕ) {r m : ℝ} (hr : 0 ≤ r) (hm : 0 ≤ m) :
    |bh_at s k n r - (bh_at s k n m + bh_at s k (n + 1) m * (r - m))| ≤ bh_curve s k (n + 2) * (r - m) ^ 2 := by
  have e : bh_at s k n r - (bh_at s k n m + bh_at s k (n + 1) m * (r - m)) = ∑ i ∈ range 5, (-bh_b s k i) ^ n * bh_c s k i *
      (exp (-bh_b s k i * r) - exp (-bh_b s k i * m) * (1 - bh_b s k i * (r - m))) := by
    simp only [bh_at, sum_mul, ← sum_add_distrib, ← sum_sub_distrib]
    --> ⊢ ∑ x ∈ range 5, ((-bh_b s k x) ^ n * bh_c s k x * rexp (-bh_b s k x * r) - ((-bh_b s k x) ^ n * bh_c s k x * rexp (-bh_b s k x * m) + (-bh_b s k x) ^ (n + 1) * bh_c s k x * rexp (-bh_b s k x * m) * (r - m))) = …
    exact sum_congr rfl fun i _ => by ring
  rw [e, bh_curve, sum_mul]
  --> ⊢ |∑ i ∈ range 5, (-bh_b s k i) ^ n * bh_c s k i * (rexp (-bh_b s k i * r) - rexp (-bh_b s k i * m) * (1 - bh_b s k i * (r - m)))| ≤ ∑ i ∈ range 5, |(-bh_b s k i) ^ (n + 2) * bh_c s k i| * (r - m) ^ 2
  refine (abs_sum_le_sum_abs _ _).trans (sum_le_sum fun i hi => ?_)
  --> i : ℕ;  hi : i ∈ range 5
  --> ⊢ |(-bh_b s k i) ^ n * bh_c s k i * (rexp (-bh_b s k i * r) - rexp (-bh_b s k i * m) * (1 - bh_b s k i * (r - m)))| ≤ |(-bh_b s k i) ^ (n + 2) * bh_c s k i| * (r - m) ^ 2
  have hi := hb i (mem_range.1 hi)
  --> hi : 0 ≤ bh_b s k i
  rw [abs_mul, pow_add, mul_right_comm, abs_mul _ ((-bh_b s k i) ^ 2), mul_assoc]
  --> ⊢ |(-bh_b s k i) ^ n * bh_c s k i| * |rexp (-bh_b s k i * r) - …| ≤ |(-bh_b s k i) ^ n * bh_c s k i| * (|(-bh_b s k i) ^ 2| * (r - m) ^ 2)
  refine mul_le_mul_of_nonneg_left ?_ (abs_nonneg _)
  --> ⊢ … ≤ |(-bh_b s k i) ^ 2| * (r - m) ^ 2
  rw [abs_of_nonneg (sq_nonneg (-bh_b s k i)), neg_sq]
  --> ⊢ |rexp (-bh_b s k i * r) - rexp (-bh_b s k i * m) * (1 - bh_b s k i * (r - m))| ≤ bh_b s k i ^ 2 * (r - m) ^ 2
  exact taylor_exp hi hr hm

theorem mid_bound (hb : ∀ i < 5, 0 ≤ bh_b s k i) (n : ℕ) (h0 : 0 ≤ r0) (h : r0 ≤ r) (h' : r ≤ r1) :
    |bh_at s k n r - bh_at s k n ((r0 + r1) / 2)| ≤ |bh_at s k (n + 1) ((r0 + r1) / 2)| * ((r1 - r0) / 2) +
      bh_curve s k (n + 2) * ((r1 - r0) / 2) ^ 2 := by
  have t := taylor_at hb n (h0.trans h) (by linarith : 0 ≤ (r0 + r1) / 2)
  --> t : |bh_at s k n r - (bh_at s k n ((r0 + r1) / 2) + bh_at s k (n + 1) ((r0 + r1) / 2) * (r - (r0 + r1) / 2))| ≤ bh_curve s k (n + 2) * (r - (r0 + r1) / 2) ^ 2
  have d : |r - (r0 + r1) / 2| ≤ (r1 - r0) / 2 := abs_le.2 ⟨by linarith, by linarith⟩
  have c : 0 ≤ bh_curve s k (n + 2) := sum_nonneg fun _ _ => abs_nonneg _
  have e : bh_at s k n r - bh_at s k n ((r0 + r1) / 2) = (bh_at s k n r - (bh_at s k n ((r0 + r1) / 2) +
    bh_at s k (n + 1) ((r0 + r1) / 2) * (r - (r0 + r1) / 2))) + bh_at s k (n + 1) ((r0 + r1) / 2) * (r - (r0 + r1) / 2) := by ring
  rw [e]
  --> ⊢ |bh_at s k n r - (bh_at s k n ((r0 + r1) / 2) + bh_at s k (n + 1) ((r0 + r1) / 2) * (r - (r0 + r1) / 2)) + bh_at s k (n + 1) ((r0 + r1) / 2) * (r - (r0 + r1) / 2)| ≤ …
  refine (abs_add_le _ _).trans ?_
  --> ⊢ |…| + |…| ≤ …
  rw [abs_mul, add_comm]
  --> ⊢ |bh_at s k (n + 1) ((r0 + r1) / 2)| * |r - (r0 + r1) / 2| + … ≤ …
  have : (r - (r0 + r1) / 2) ^ 2 ≤ ((r1 - r0) / 2) ^ 2 := by rw [← sq_abs]; /-> ⊢ |r - (r0 + r1) / 2| ^ 2 ≤ ((r1 - r0) / 2) ^ 2 -/ gcongr
  exact add_le_add (mul_le_mul_of_nonneg_left d (abs_nonneg _)) (t.trans (mul_le_mul_of_nonneg_left this c))

theorem at_zero (r : ℝ) : bh_at s k 0 r = fld s k r := by simp [bh_at, fld]
theorem at_one (r : ℝ) : bh_at s k 1 r = fld' s k r := by simp [bh_at, fld']

section
variable (hb : ∀ i < 5, 0 ≤ bh_b s k i) (h0 : 0 ≤ r0) (h : r0 ≤ r) (h' : r ≤ r1)
include hb h0 h h'

theorem flo_le : bh_flo s k r0 r1 ≤ fld s k r := by
  have := (abs_le.1 (mid_bound hb 0 h0 h h')).1
  --> this : -(|bh_at s k (0 + 1) ((r0 + r1) / 2)| * ((r1 - r0) / 2) + bh_curve s k (0 + 2) * ((r1 - r0) / 2) ^ 2) ≤ bh_at s k 0 r - bh_at s k 0 ((r0 + r1) / 2)
  rw [at_zero] at this
  --> this : … ≤ fld s k r - bh_at s k 0 ((r0 + r1) / 2)
  rw [bh_flo]
  --> ⊢ bh_at s k 0 ((r0 + r1) / 2) - |bh_at s k 1 ((r0 + r1) / 2)| * ((r1 - r0) / 2) - bh_curve s k 2 * ((r1 - r0) / 2) ^ 2 ≤ fld s k r
  linarith

theorem le_fhi : fld s k r ≤ bh_fhi s k r0 r1 := by
  have := (abs_le.1 (mid_bound hb 0 h0 h h')).2
  --> this : bh_at s k 0 r - bh_at s k 0 ((r0 + r1) / 2) ≤ |bh_at s k (0 + 1) ((r0 + r1) / 2)| * ((r1 - r0) / 2) + bh_curve s k (0 + 2) * ((r1 - r0) / 2) ^ 2
  rw [at_zero] at this
  --> this : fld s k r - bh_at s k 0 ((r0 + r1) / 2) ≤ …
  rw [bh_fhi]
  --> ⊢ fld s k r ≤ bh_at s k 0 ((r0 + r1) / 2) + |bh_at s k 1 ((r0 + r1) / 2)| * ((r1 - r0) / 2) + bh_curve s k 2 * ((r1 - r0) / 2) ^ 2
  linarith

theorem dlo_le : bh_dlo s k r0 r1 ≤ fld' s k r := by
  have := (abs_le.1 (mid_bound hb 1 h0 h h')).1
  --> this : -(|bh_at s k (1 + 1) ((r0 + r1) / 2)| * ((r1 - r0) / 2) + bh_curve s k (1 + 2) * ((r1 - r0) / 2) ^ 2) ≤ bh_at s k 1 r - bh_at s k 1 ((r0 + r1) / 2)
  rw [at_one] at this
  --> this : … ≤ fld' s k r - bh_at s k 1 ((r0 + r1) / 2)
  rw [bh_dlo]
  --> ⊢ bh_at s k 1 ((r0 + r1) / 2) - |bh_at s k 2 ((r0 + r1) / 2)| * ((r1 - r0) / 2) - bh_curve s k 3 * ((r1 - r0) / 2) ^ 2 ≤ fld' s k r
  linarith
end

theorem soft_eq (hw : 0 < w) : bh_soft w r = softCoulomb (1 / √w) r := by
  rw [softCoulomb_eq_boys, bh_soft]
  --> ⊢ 2 / √w / √π * boys 0 (r ^ 2 / w) = 2 * (1 / √w) / √π * boys 0 ((1 / √w) ^ 2 * r ^ 2)
  congr 1
  --> ⊢ 2 / √w / √π = 2 * (1 / √w) / √π
  · ring
  --> ⊢ boys 0 (r ^ 2 / w) = boys 0 ((1 / √w) ^ 2 * r ^ 2)
  · rw [div_pow, one_pow, sq_sqrt hw.le]; congr 1; /-> ⊢ r ^ 2 / w = 1 / w * r ^ 2 -/ ring

theorem soft_le (hw : 0 < w) (h : w ≤ W) (hr : 0 ≤ r) (h' : r ≤ r1) : bh_soft W r1 ≤ bh_soft w r := by
  have hW := hw.trans_le h
  --> hW : 0 < W
  calc bh_soft W r1 = softCoulomb (1 / √W) r1 := soft_eq hW
    _ ≤ softCoulomb (1 / √w) r1 := softCoulomb_mono _ (by gcongr)
    _ = bh_soft w r1 := (soft_eq hw).symm
    _ ≤ bh_soft w r := by
      unfold bh_soft
      --> ⊢ 2 / √w / √π * boys 0 (r1 ^ 2 / w) ≤ 2 / √w / √π * boys 0 (r ^ 2 / w)
      have : boys 0 (r1 ^ 2 / w) ≤ boys 0 (r ^ 2 / w) := boys_antitone 0 (by gcongr)
      gcongr

/-- The potential of the reference charges. -/
def pot (s k : ℕ) (w r : ℝ) : ℝ := ∑ i ∈ range 4, bh_q s k i * bh_soft (w + bh_v s k i) r

theorem ulo_le (hv : ∀ i < 4, 0 < bh_v s k i) (hw : 0 ≤ w) (h1 : w ≤ w') (h2 : w' ≤ W) (hr : 0 ≤ r0) (h : r0 ≤ r)
    (h' : r ≤ r1) : bh_ulo s k w W r0 r1 ≤ pot s k w' r := by
  refine sum_le_sum fun i hi => ?_
  --> i : ℕ;  hi : i ∈ range 4
  --> ⊢ (if bh_q s k i = 0 then 0 else min (bh_q s k i * bh_soft (w + bh_v s k i) r0) (bh_q s k i * bh_soft (W + bh_v s k i) r1)) ≤ bh_q s k i * bh_soft (w' + bh_v s k i) r
  have := hv i (mem_range.1 hi)
  --> this : 0 < bh_v s k i
  by_cases z : bh_q s k i = 0
  --> z : bh_q s k i = 0
  · simp [z]
  --> z : ¬bh_q s k i = 0
  rw [if_neg z, min_comm]
  --> ⊢ min … (bh_q s k i * bh_soft (w + bh_v s k i) r0) ≤ …
  exact min_mul_le (soft_le (by linarith) (by linarith) (hr.trans h) h') (soft_le (by linarith) (by linarith) hr h)

def cos2 (x z d : ℝ) : ℝ := (x ^ 2 + z ^ 2 - d ^ 2) / (x * z)

theorem coslo_le (hp : 0 ≤ r0) (hq : 0 ≤ p0) (h : r0 ≤ r) (h' : r ≤ r1) (k : p0 ≤ p) (k' : p ≤ p1) (c : -2 ≤ cos2 r p d) :
    bh_coslo r0 r1 p0 p1 d ≤ cos2 r p d := by
  unfold bh_coslo
  --> ⊢ (if 0 < r0 * p0 then max (-2) (bh_lo (r0 ^ 2 + p0 ^ 2 - d ^ 2) (r1 ^ 2 + p1 ^ 2 - d ^ 2) (1 / (r0 * p0)) (1 / (r1 * p1))) else -2) ≤ cos2 r p d
  split_ifs with g
  --> g : 0 < r0 * p0  ⊢ … ≤ cos2 r p d
  · refine max_le c ?_
    --> ⊢ bh_lo (r0 ^ 2 + p0 ^ 2 - d ^ 2) (r1 ^ 2 + p1 ^ 2 - d ^ 2) (1 / (r0 * p0)) (1 / (r1 * p1)) ≤ cos2 r p d
    have hr : 0 < r0 := lt_of_le_of_ne hp fun e => by simp [← e] at g
    have hp : 0 < p0 := lt_of_le_of_ne hq fun e => by simp [← e] at g
    have r_pos : 0 < r := hr.trans_le h
    have p_pos : 0 < p := hp.trans_le k
    have r1_pos : 0 < r1 := r_pos.trans_le h'
    have p1_pos : 0 < p1 := p_pos.trans_le k'
    rw [lo_comm, show cos2 r p d = (r ^ 2 + p ^ 2 - d ^ 2) * (1 / (r * p)) by rw [cos2, div_eq_mul_one_div]]
    --> ⊢ bh_lo (r0 ^ 2 + p0 ^ 2 - d ^ 2) (r1 ^ 2 + p1 ^ 2 - d ^ 2) (1 / (r1 * p1)) (1 / (r0 * p0)) ≤ (r ^ 2 + p ^ 2 - d ^ 2) * (1 / (r * p))
    exact lo_le (by gcongr) (by gcongr) (by gcongr) (by gcongr)
  --> g : ¬0 < r0 * p0  ⊢ -2 ≤ cos2 r p d
  · exact c

theorem le_coshi (hp : 0 ≤ r0) (hq : 0 ≤ p0) (h : r0 ≤ r) (h' : r ≤ r1) (k : p0 ≤ p) (k' : p ≤ p1) (c : cos2 r p d ≤ 2) :
    cos2 r p d ≤ bh_coshi r0 r1 p0 p1 d := by
  unfold bh_coshi
  --> ⊢ cos2 r p d ≤ if 0 < r0 * p0 then min 2 (bh_hi (r0 ^ 2 + p0 ^ 2 - d ^ 2) (r1 ^ 2 + p1 ^ 2 - d ^ 2) (1 / (r0 * p0)) (1 / (r1 * p1))) else 2
  split_ifs with g
  --> g : 0 < r0 * p0
  --> ⊢ cos2 r p d ≤ min 2 (bh_hi (r0 ^ 2 + p0 ^ 2 - d ^ 2) (r1 ^ 2 + p1 ^ 2 - d ^ 2) (1 / (r0 * p0)) (1 / (r1 * p1)))
  · refine le_min c ?_
    --> ⊢ cos2 r p d ≤ bh_hi (r0 ^ 2 + p0 ^ 2 - d ^ 2) (r1 ^ 2 + p1 ^ 2 - d ^ 2) (1 / (r0 * p0)) (1 / (r1 * p1))
    have hr : 0 < r0 := lt_of_le_of_ne hp fun e => by simp [← e] at g
    have hp : 0 < p0 := lt_of_le_of_ne hq fun e => by simp [← e] at g
    have r_pos : 0 < r := hr.trans_le h
    have p_pos : 0 < p := hp.trans_le k
    have r1_pos : 0 < r1 := r_pos.trans_le h'
    have p1_pos : 0 < p1 := p_pos.trans_le k'
    rw [hi_comm, show cos2 r p d = (r ^ 2 + p ^ 2 - d ^ 2) * (1 / (r * p)) by rw [cos2, div_eq_mul_one_div]]
    --> ⊢ (r ^ 2 + p ^ 2 - d ^ 2) * (1 / (r * p)) ≤ bh_hi (r0 ^ 2 + p0 ^ 2 - d ^ 2) (r1 ^ 2 + p1 ^ 2 - d ^ 2) (1 / (r1 * p1)) (1 / (r0 * p0))
    exact le_hi (by gcongr) (by gcongr) (by gcongr) (by gcongr)
  --> g : ¬0 < r0 * p0  ⊢ cos2 r p d ≤ 2
  · exact c

def radial (s : ℕ) (r : ℝ) : ℝ :=
  -2 * bh_C s r + bh_al s ^ 2 * r ^ 3 * bh_C s r * (fld s 0 r - 4) + (1 - bh_C s r) * fld' s 0 r / 2
    - 2 * bh_al s ^ 2 * r ^ 2 * bh_C s r ^ 2 + pot s 0 (bh_w0 s + bh_w1 s * r ^ 2) r
    - 1 / √(2 * π * (bh_w0 s + bh_w1 s * r ^ 2))

def proton (s : ℕ) (r p : ℝ) : ℝ :=
  ((1 - bh_C s r) * fld s 1 p - bh_h s) / p + (1 - bh_C s r) * fld' s 1 p / 2 + pot s 1 (bh_w0 s + bh_w1 s * r ^ 2) p

def field (s : ℕ) (r p q : ℝ) : ℝ :=
  fld s 0 r ^ 2 + fld s 1 p ^ 2 + fld s 1 q ^ 2 + fld s 0 r * fld s 1 p * cos2 r p 2.507 +
    fld s 0 r * fld s 1 q * cos2 r q 2.507 + fld s 1 p * fld s 1 q * cos2 p q 5.014

/-- The potential, in terms of the distances from the three nuclei. -/
def total (s : ℕ) (r p q : ℝ) : ℝ :=
  radial s r + proton s r p + proton s r q - (1 - bh_C s r) * field s r p q / 2

structure Signs (s : ℕ) : Prop where
  al : 0 < bh_al s
  w0 : 0 < bh_w0 s
  w1 : 0 ≤ bh_w1 s
  h : 0 ≤ bh_h s
  b : ∀ k < 2, ∀ i < 5, 0 ≤ bh_b s k i
  v : ∀ k < 2, ∀ i < 4, 0 < bh_v s k i

theorem C_anti (hr : 0 ≤ r) (h : r ≤ r1) : bh_C s r1 ≤ bh_C s r := by
  unfold bh_C
  --> ⊢ 1 / (1 + (bh_al s * r1 ^ 2) ^ 2) ≤ 1 / (1 + (bh_al s * r ^ 2) ^ 2)
  rw [mul_pow, mul_pow]
  --> ⊢ 1 / (1 + bh_al s ^ 2 * (r1 ^ 2) ^ 2) ≤ 1 / (1 + bh_al s ^ 2 * (r ^ 2) ^ 2)
  gcongr

theorem C_mem : 0 < bh_C s r ∧ bh_C s r ≤ 1 := by
  unfold bh_C
  --> ⊢ 0 < 1 / (1 + (bh_al s * r ^ 2) ^ 2) ∧ 1 / (1 + (bh_al s * r ^ 2) ^ 2) ≤ 1
  exact ⟨by positivity, by rw [div_le_one (by positivity)]; /-> ⊢ 1 ≤ 1 + (bh_al s * r ^ 2) ^ 2 -/ nlinarith [sq_nonneg (bh_al s * r ^ 2)]⟩

variable (hs : Signs s) (hr0 : 0 ≤ r0) (h : r0 ≤ r) (h' : r ≤ r1)
include hs hr0 h h'

theorem radial_le : bh_radial s r0 r1 ≤ radial s r := by
  have hr := hr0.trans h
  --> hr : 0 ≤ r
  have c1 := C_anti (s := s) hr h'
  --> c1 : bh_C s r1 ≤ bh_C s r
  have c2 := C_anti (s := s) hr0 h
  --> c2 : bh_C s r ≤ bh_C s r0
  have m := C_mem (s := s) (r := r)
  --> m : 0 < bh_C s r ∧ bh_C s r ≤ 1
  have m1 := C_mem (s := s) (r := r1)
  --> m1 : 0 < bh_C s r1 ∧ bh_C s r1 ≤ 1
  have m2 := C_mem (s := s) (r := r0)
  --> m2 : 0 < bh_C s r0 ∧ bh_C s r0 ≤ 1
  have a := hs.al
  --> a : 0 < bh_al s
  have f := flo_le (hs.b 0 (by norm_num)) hr0 h h'
  --> f : bh_flo s 0 r0 r1 ≤ fld s 0 r
  have g := dlo_le (hs.b 0 (by norm_num)) hr0 h h'
  --> g : bh_dlo s 0 r0 r1 ≤ fld' s 0 r
  have e1 : bh_al s ^ 2 * r0 ^ 3 * bh_C s r1 ≤ bh_al s ^ 2 * r ^ 3 * bh_C s r := by gcongr; /-> ⊢ 0 ≤ bh_C s r1 -/ exact m1.1.le
  have e2 : bh_al s ^ 2 * r ^ 3 * bh_C s r ≤ bh_al s ^ 2 * r1 ^ 3 * bh_C s r0 := by
    have : 0 ≤ r1 := hr.trans h'
    exact mul_le_mul (by gcongr) c2 m.1.le (by positivity)
  have e3 : 0 ≤ bh_al s ^ 2 * r ^ 3 * bh_C s r := mul_nonneg (by positivity) m.1.le
  have e4 : bh_al s ^ 2 * r ^ 2 * bh_C s r ^ 2 ≤ bh_al s ^ 2 * r1 ^ 2 * bh_C s r0 ^ 2 := by gcongr; /-> ⊢ 0 ≤ bh_C s r -/ exact m.1.le
  have w1 := hs.w1
  --> w1 : 0 ≤ bh_w1 s
  have w0 := hs.w0
  --> w0 : 0 < bh_w0 s
  have v1 : bh_w0 s + bh_w1 s * r0 ^ 2 ≤ bh_w0 s + bh_w1 s * r ^ 2 := by gcongr
  have v2 : bh_w0 s + bh_w1 s * r ^ 2 ≤ bh_w0 s + bh_w1 s * r1 ^ 2 := by gcongr
  have u := ulo_le (s := s) (k := 0) (hs.v 0 (by norm_num)) (by positivity) v1 v2 hr0 h h'
  --> u : bh_ulo s 0 (bh_w0 s + bh_w1 s * r0 ^ 2) (bh_w0 s + bh_w1 s * r1 ^ 2) r0 r1 ≤ pot s 0 (bh_w0 s + bh_w1 s * r ^ 2) r
  have t : 1 / √(2 * π * (bh_w0 s + bh_w1 s * r ^ 2)) ≤ 1 / √(2 * π * (bh_w0 s + bh_w1 s * r0 ^ 2)) := by gcongr
  have t1 := min_mul_le (c := bh_flo s 0 r0 r1 - 4) e1 e2
  --> t1 : min ((bh_flo s 0 r0 r1 - 4) * (bh_al s ^ 2 * r0 ^ 3 * bh_C s r1)) ((bh_flo s 0 r0 r1 - 4) * (bh_al s ^ 2 * r1 ^ 3 * bh_C s r0)) ≤ (bh_flo s 0 r0 r1 - 4) * (bh_al s ^ 2 * r ^ 3 * bh_C s r)
  have t2 : bh_al s ^ 2 * r ^ 3 * bh_C s r * (bh_flo s 0 r0 r1 - 4) ≤ bh_al s ^ 2 * r ^ 3 * bh_C s r * (fld s 0 r - 4) :=
    mul_le_mul_of_nonneg_left (by linarith) e3
  have t3 := min_mul_le (c := bh_dlo s 0 r0 r1) (a := 1 - bh_C s r0) (b := 1 - bh_C s r1) (x := 1 - bh_C s r) (by linarith) (by linarith)
  --> t3 : min (bh_dlo s 0 r0 r1 * (1 - bh_C s r0)) (bh_dlo s 0 r0 r1 * (1 - bh_C s r1)) ≤ bh_dlo s 0 r0 r1 * (1 - bh_C s r)
  have t4 : (1 - bh_C s r) * bh_dlo s 0 r0 r1 ≤ (1 - bh_C s r) * fld' s 0 r :=
    mul_le_mul_of_nonneg_left g (by linarith)
  simp only [mul_comm (bh_flo s 0 r0 r1 - 4), mul_comm (bh_dlo s 0 r0 r1)] at t1 t3
  --> t1 : min (bh_al s ^ 2 * r0 ^ 3 * bh_C s r1 * (bh_flo s 0 r0 r1 - 4)) (bh_al s ^ 2 * r1 ^ 3 * bh_C s r0 * (bh_flo s 0 r0 r1 - 4)) ≤ bh_al s ^ 2 * r ^ 3 * bh_C s r * (bh_flo s 0 r0 r1 - 4)
  --> t3 : min ((1 - bh_C s r0) * bh_dlo s 0 r0 r1) ((1 - bh_C s r1) * bh_dlo s 0 r0 r1) ≤ (1 - bh_C s r) * bh_dlo s 0 r0 r1
  simp only [bh_radial, radial]
  linarith

theorem proton_le (hp0 : 0 ≤ p0) (k : p0 ≤ p) (k' : p ≤ p1) (hp : 0 < p)
    (safe : 0 < p0 ∨ 0 ≤ bh_safe s r0 r1 p0 p1) :
    bh_proton s (1 - bh_C s r0) (1 - bh_C s r1) p0 p1 (bh_w0 s + bh_w1 s * r0 ^ 2) (bh_w0 s + bh_w1 s * r1 ^ 2) ≤
      proton s r p := by
  have hr := hr0.trans h
  --> hr : 0 ≤ r
  have c1 := C_anti (s := s) hr h'
  --> c1 : bh_C s r1 ≤ bh_C s r
  have c2 := C_anti (s := s) hr0 h
  --> c2 : bh_C s r ≤ bh_C s r0
  have m := C_mem (s := s) (r := r)
  --> m : 0 < bh_C s r ∧ bh_C s r ≤ 1
  have f := flo_le (hs.b 1 (by norm_num)) hp0 k k'
  --> f : bh_flo s 1 p0 p1 ≤ fld s 1 p
  have g := dlo_le (hs.b 1 (by norm_num)) hp0 k k'
  --> g : bh_dlo s 1 p0 p1 ≤ fld' s 1 p
  have w1 := hs.w1
  --> w1 : 0 ≤ bh_w1 s
  have w0 := hs.w0
  --> w0 : 0 < bh_w0 s
  have v1 : bh_w0 s + bh_w1 s * r0 ^ 2 ≤ bh_w0 s + bh_w1 s * r ^ 2 := by gcongr
  have v2 : bh_w0 s + bh_w1 s * r ^ 2 ≤ bh_w0 s + bh_w1 s * r1 ^ 2 := by gcongr
  have u := ulo_le (s := s) (k := 1) (hs.v 1 (by norm_num)) (by positivity) v1 v2 hp0 k k'
  --> u : bh_ulo s 1 (bh_w0 s + bh_w1 s * r0 ^ 2) (bh_w0 s + bh_w1 s * r1 ^ 2) p0 p1 ≤ pot s 1 (bh_w0 s + bh_w1 s * r ^ 2) p
  have t1 := min_mul_le (c := bh_flo s 1 p0 p1) (a := 1 - bh_C s r0) (b := 1 - bh_C s r1) (x := 1 - bh_C s r) (by linarith) (by linarith)
  --> t1 : min (bh_flo s 1 p0 p1 * (1 - bh_C s r0)) (bh_flo s 1 p0 p1 * (1 - bh_C s r1)) ≤ bh_flo s 1 p0 p1 * (1 - bh_C s r)
  have t2 : (1 - bh_C s r) * bh_flo s 1 p0 p1 ≤ (1 - bh_C s r) * fld s 1 p :=
    mul_le_mul_of_nonneg_left f (by linarith)
  have t3 := min_mul_le (c := bh_dlo s 1 p0 p1) (a := 1 - bh_C s r0) (b := 1 - bh_C s r1) (x := 1 - bh_C s r) (by linarith) (by linarith)
  --> t3 : min (bh_dlo s 1 p0 p1 * (1 - bh_C s r0)) (bh_dlo s 1 p0 p1 * (1 - bh_C s r1)) ≤ bh_dlo s 1 p0 p1 * (1 - bh_C s r)
  have t4 : (1 - bh_C s r) * bh_dlo s 1 p0 p1 ≤ (1 - bh_C s r) * fld' s 1 p :=
    mul_le_mul_of_nonneg_left g (by linarith)
  simp only [mul_comm (bh_flo s 1 p0 p1), mul_comm (bh_dlo s 1 p0 p1)] at t1 t3
  --> t1 : min ((1 - bh_C s r0) * bh_flo s 1 p0 p1) ((1 - bh_C s r1) * bh_flo s 1 p0 p1) ≤ (1 - bh_C s r) * bh_flo s 1 p0 p1
  --> t3 : min ((1 - bh_C s r0) * bh_dlo s 1 p0 p1) ((1 - bh_C s r1) * bh_dlo s 1 p0 p1) ≤ (1 - bh_C s r) * bh_dlo s 1 p0 p1
  simp only [bh_proton, proton]
  --> ⊢ bh_div (min ((1 - bh_C s r0) * bh_flo s 1 p0 p1) ((1 - bh_C s r1) * bh_flo s 1 p0 p1) - bh_h s) p0 p1 + min ((1 - bh_C s r0) * bh_dlo s 1 p0 p1) ((1 - bh_C s r1) * bh_dlo s 1 p0 p1) / 2 + bh_ulo s 1 (bh_w0 s + bh_w1 s * r0 ^ 2) (bh_w0 s + bh_w1 s * r1 ^ 2) p0 p1 ≤ ((1 - bh_C s r) * fld s 1 p - bh_h s) / p + (1 - bh_C s r) * fld' s 1 p / 2 + pot s 1 (bh_w0 s + bh_w1 s * r ^ 2) p
  simp only [bh_safe] at safe
  --> safe : 0 < p0 ∨ 0 ≤ min ((1 - bh_C s r0) * bh_flo s 1 p0 p1) ((1 - bh_C s r1) * bh_flo s 1 p0 p1) - bh_h s
  set Y := min ((1 - bh_C s r0) * bh_flo s 1 p0 p1) ((1 - bh_C s r1) * bh_flo s 1 p0 p1) - bh_h s with hY
  --> ⊢ bh_div Y p0 p1 + … + … ≤ …
  have t5 : bh_div Y p0 p1 ≤ ((1 - bh_C s r) * fld s 1 p - bh_h s) / p := by
    have : Y ≤ (1 - bh_C s r) * fld s 1 p - bh_h s := by linarith
    refine le_trans ?_ (div_le_div_of_nonneg_right this hp.le)
    --> ⊢ bh_div Y p0 p1 ≤ Y / p
    unfold bh_div
    --> ⊢ (if 0 ≤ Y then Y / p1 else Y / p0) ≤ Y / p
    split_ifs with hy
    --> hy : 0 ≤ Y  ⊢ Y / p1 ≤ Y / p
    · exact div_le_div_of_nonneg_left hy hp k'
    --> hy : ¬0 ≤ Y  ⊢ Y / p0 ≤ Y / p
    · have : 0 < p0 := safe.resolve_right hy
      rw [div_le_div_iff₀ this hp]
      --> ⊢ Y * p ≤ Y * p0
      nlinarith
  linarith

theorem field_le (hp0 : 0 ≤ p0) (k : p0 ≤ p) (k' : p ≤ p1) (hq0 : 0 ≤ q0) (l : q0 ≤ q) (l' : q ≤ q1)
    (a : |cos2 r p 2.507| ≤ 2) (b : |cos2 r q 2.507| ≤ 2) (c : |cos2 p q 5.014| ≤ 2) :
    field s r p q ≤ bh_field s r0 r1 p0 p1 q0 q1 := by
  rw [abs_le] at a b c
  --> a : -2 ≤ cos2 r p 2.507 ∧ cos2 r p 2.507 ≤ 2;  b : -2 ≤ cos2 r q 2.507 ∧ cos2 r q 2.507 ≤ 2
  --> c : -2 ≤ cos2 p q 5.014 ∧ cos2 p q 5.014 ≤ 2
  have f := flo_le (hs.b 0 (by norm_num)) hr0 h h'
  --> f : bh_flo s 0 r0 r1 ≤ fld s 0 r
  have F := le_fhi (hs.b 0 (by norm_num)) hr0 h h'
  --> F : fld s 0 r ≤ bh_fhi s 0 r0 r1
  have g := flo_le (hs.b 1 (by norm_num)) hp0 k k'
  --> g : bh_flo s 1 p0 p1 ≤ fld s 1 p
  have G := le_fhi (hs.b 1 (by norm_num)) hp0 k k'
  --> G : fld s 1 p ≤ bh_fhi s 1 p0 p1
  have m := flo_le (hs.b 1 (by norm_num)) hq0 l l'
  --> m : bh_flo s 1 q0 q1 ≤ fld s 1 q
  have M := le_fhi (hs.b 1 (by norm_num)) hq0 l l'
  --> M : fld s 1 q ≤ bh_fhi s 1 q0 q1
  have t1 := le_three f F g G (coslo_le hr0 hp0 h h' k k' a.1) (le_coshi hr0 hp0 h h' k k' a.2)
  --> t1 : fld s 0 r * fld s 1 p * cos2 r p 2.507 ≤ bh_three (bh_flo s 0 r0 r1) (bh_fhi s 0 r0 r1) (bh_flo s 1 p0 p1) (bh_fhi s 1 p0 p1) (bh_coslo r0 r1 p0 p1 2.507) (bh_coshi r0 r1 p0 p1 2.507)
  have t2 := le_three f F m M (coslo_le hr0 hq0 h h' l l' b.1) (le_coshi hr0 hq0 h h' l l' b.2)
  --> t2 : fld s 0 r * fld s 1 q * cos2 r q 2.507 ≤ bh_three (bh_flo s 0 r0 r1) (bh_fhi s 0 r0 r1) (bh_flo s 1 q0 q1) (bh_fhi s 1 q0 q1) (bh_coslo r0 r1 q0 q1 2.507) (bh_coshi r0 r1 q0 q1 2.507)
  have t3 := le_three g G m M (coslo_le hp0 hq0 k k' l l' c.1) (le_coshi hp0 hq0 k k' l l' c.2)
  --> t3 : fld s 1 p * fld s 1 q * cos2 p q 5.014 ≤ bh_three (bh_flo s 1 p0 p1) (bh_fhi s 1 p0 p1) (bh_flo s 1 q0 q1) (bh_fhi s 1 q0 q1) (bh_coslo p0 p1 q0 q1 5.014) (bh_coshi p0 p1 q0 q1 5.014)
  have := le_sq f F
  --> this : fld s 0 r ^ 2 ≤ bh_sq (bh_flo s 0 r0 r1) (bh_fhi s 0 r0 r1)
  have := le_sq g G
  --> this : fld s 1 p ^ 2 ≤ bh_sq (bh_flo s 1 p0 p1) (bh_fhi s 1 p0 p1)
  have := le_sq m M
  --> this : fld s 1 q ^ 2 ≤ bh_sq (bh_flo s 1 q0 q1) (bh_fhi s 1 q0 q1)
  simp only [field, bh_field]
  linarith

end BH
end
end

-- Module Kin
section
/-! One electron: localisation near the nucleus of charge 4, hydrogen's gap there, and Barta's inequality outside. -/

noncomputable section
namespace BH
open QM MeasureTheory Real

def sT (al : ℝ) (x : Space) : ℝ := al * ‖x‖ ^ 2
def inn (al : ℝ) (x : Space) : ℝ := (√(1 + sT al x ^ 2))⁻¹
def out (al : ℝ) (x : Space) : ℝ := sT al x * (√(1 + sT al x ^ 2))⁻¹

theorem pos1 (al : ℝ) (x : Space) : 0 < 1 + sT al x ^ 2 := by positivity

theorem smooth_inn (al : ℝ) : ContDiff ℝ (⊤ : ℕ∞) (inn al) := by
  unfold inn sT
  --> ⊢ ContDiff ℝ ↑⊤ fun x => (√(1 + (al * ‖x‖ ^ 2) ^ 2))⁻¹
  refine ContDiff.inv (ContDiff.sqrt ?_ fun x => ?_) fun x => ?_
  --> ⊢ ContDiff ℝ ↑⊤ fun x => 1 + (al * ‖x‖ ^ 2) ^ 2
  · exact contDiff_const.add ((contDiff_const.mul (contDiff_norm_sq ℝ)).pow 2)
  --> x : Space  ⊢ 1 + (al * ‖x‖ ^ 2) ^ 2 ≠ 0
  · positivity
  --> x : Space  ⊢ √(1 + (al * ‖x‖ ^ 2) ^ 2) ≠ 0
  · positivity

theorem smooth_out (al : ℝ) : ContDiff ℝ (⊤ : ℕ∞) (out al) :=
  (contDiff_const.mul (contDiff_norm_sq ℝ)).mul (smooth_inn al)

theorem inn_sq (al : ℝ) (x : Space) : inn al x ^ 2 = 1 / (1 + sT al x ^ 2) := by
  rw [inn, inv_pow, sq_sqrt (pos1 al x).le, one_div]

theorem out_sq (al : ℝ) (x : Space) : out al x ^ 2 = sT al x ^ 2 / (1 + sT al x ^ 2) := by
  rw [out, mul_pow, inv_pow, sq_sqrt (pos1 al x).le, div_eq_mul_inv]

theorem hasDeriv_inv (s : ℝ) : HasDerivAt (fun s : ℝ => (√(1 + s ^ 2))⁻¹) (-s / √(1 + s ^ 2) ^ 3) s := by
  have h : 0 < 1 + s ^ 2 := by positivity
  have h1 : HasDerivAt (fun s : ℝ => 1 + s ^ 2) (2 * s) s := by
    simpa using (hasDerivAt_pow 2 s).const_add 1
  have := (h1.sqrt h.ne').inv (by positivity)
  --> this : HasDerivAt (fun y => √(1 + y ^ 2))⁻¹ (-(2 * s / (2 * √(1 + s ^ 2))) / √(1 + s ^ 2) ^ 2) s
  refine this.congr_deriv ?_
  --> ⊢ -(2 * s / (2 * √(1 + s ^ 2))) / √(1 + s ^ 2) ^ 2 = -s / √(1 + s ^ 2) ^ 3
  have h3 : 0 < √(1 + s ^ 2) := by positivity
  have h4 := sq_sqrt h.le
  --> h4 : √(1 + s ^ 2) ^ 2 = 1 + s ^ 2
  rw [pow_succ (√(1 + s ^ 2)) 2]
  --> ⊢ -(2 * s / (2 * √(1 + s ^ 2))) / √(1 + s ^ 2) ^ 2 = -s / (√(1 + s ^ 2) ^ 2 * √(1 + s ^ 2))
  field_simp

theorem hasDeriv_out (s : ℝ) : HasDerivAt (fun s : ℝ => s * (√(1 + s ^ 2))⁻¹) (1 / √(1 + s ^ 2) ^ 3) s := by
  have h : 0 < 1 + s ^ 2 := by positivity
  have := (hasDerivAt_id s).mul (hasDeriv_inv s)
  --> this : HasDerivAt (id * fun s => (√(1 + s ^ 2))⁻¹) (1 * (√(1 + s ^ 2))⁻¹ + id s * (-s / √(1 + s ^ 2) ^ 3)) s
  refine this.congr_deriv ?_
  --> ⊢ 1 * (√(1 + s ^ 2))⁻¹ + id s * (-s / √(1 + s ^ 2) ^ 3) = 1 / √(1 + s ^ 2) ^ 3
  have h' : 0 < √(1 + s ^ 2) := by positivity
  have h2 := sq_sqrt h.le
  --> h2 : √(1 + s ^ 2) ^ 2 = 1 + s ^ 2
  simp only [id]
  --> ⊢ 1 * (√(1 + s ^ 2))⁻¹ + s * (-s / √(1 + s ^ 2) ^ 3) = 1 / √(1 + s ^ 2) ^ 3
  field_simp
  --> ⊢ √(1 + s ^ 2) ^ 2 + -s ^ 2 = 1
  linear_combination h2

theorem gradSq_sum (al : ℝ) (x : Space) :
    gradSq (inn al) x + gradSq (out al) x = 4 * al ^ 2 * ‖x‖ ^ 2 / (1 + sT al x ^ 2) ^ 2 := by
  have hd : DifferentiableAt ℝ (sT al) x :=
    ((contDiff_const.mul (contDiff_norm_sq ℝ)).differentiable (n := 1) (by simp)) x
  have h0 (k : Fin 3) : pd (unit k) (sT al) x = 2 * al * x k := by
    unfold sT
    --> ⊢ pd (unit k) (fun x => al * ‖x‖ ^ 2) x = 2 * al * x.ofLp k
    have := pd_norm_sq k 0 x
    --> this : pd (unit k) (fun y => ‖y - 0‖ ^ 2) x = 2 * (x.ofLp k - WithLp.ofLp 0 k)
    simp only [sub_zero, PiLp.zero_apply] at this
    --> this : pd (unit k) (fun y => ‖y‖ ^ 2) x = 2 * x.ofLp k
    simp (disch := fun_prop) only [pd_const_mul, this]
    --> ⊢ al * (2 * x.ofLp k) = 2 * al * x.ofLp k
    ring
  have h1 (k : Fin 3) : pd (unit k) (inn al) x = -sT al x / √(1 + sT al x ^ 2) ^ 3 * (2 * al * x k) := by
    rw [← h0]; /-> ⊢ pd (unit k) (inn al) x = -sT al x / √(1 + sT al x ^ 2) ^ 3 * pd (unit k) (sT al) x -/ exact pd_comp (hasDeriv_inv _) hd
  have h2 (k : Fin 3) : pd (unit k) (out al) x = 1 / √(1 + sT al x ^ 2) ^ 3 * (2 * al * x k) := by
    rw [← h0]; /-> ⊢ pd (unit k) (out al) x = 1 / √(1 + sT al x ^ 2) ^ 3 * pd (unit k) (sT al) x -/ exact pd_comp (hasDeriv_out _) hd
  have hs := sq_sqrt (pos1 al x).le
  --> hs : √(1 + sT al x ^ 2) ^ 2 = 1 + sT al x ^ 2
  have hp : 0 < √(1 + sT al x ^ 2) := sqrt_pos.2 (pos1 al x)
  have hn : ‖x‖ ^ 2 = ∑ k, x k ^ 2 := by simp [EuclideanSpace.norm_sq_eq]
  simp only [gradSq, h1, h2, ← Finset.sum_add_distrib]
  --> ⊢ ∑ x_1, ((-sT al x / √(1 + sT al x ^ 2) ^ 3 * (2 * al * x.ofLp x_1)) ^ 2 + (1 / √(1 + sT al x ^ 2) ^ 3 * (2 * al * x.ofLp x_1)) ^ 2) = …
  rw [hn, Finset.mul_sum, Finset.sum_div]
  --> ⊢ … = ∑ i, 4 * al ^ 2 * x.ofLp i ^ 2 / (1 + sT al x ^ 2) ^ 2
  refine Finset.sum_congr rfl fun k _ => ?_
  --> k : Fin 3;  x✝ : k ∈ Finset.univ
  --> ⊢ (-sT al x / √(1 + sT al x ^ 2) ^ 3 * (2 * al * x.ofLp k)) ^ 2 + (1 / √(1 + sT al x ^ 2) ^ 3 * (2 * al * x.ofLp k)) ^ 2 = 4 * al ^ 2 * x.ofLp k ^ 2 / (1 + sT al x ^ 2) ^ 2
  have h6 : (√(1 + sT al x ^ 2) ^ 3) ^ 2 = (1 + sT al x ^ 2) ^ 3 := by rw [← pow_mul, mul_comm, pow_mul, hs]
  rw [mul_pow _ (2 * al * x k), mul_pow _ (2 * al * x k), div_pow, div_pow, h6]
  --> ⊢ (-sT al x) ^ 2 / (1 + sT al x ^ 2) ^ 3 * (2 * al * x.ofLp k) ^ 2 + 1 ^ 2 / (1 + sT al x ^ 2) ^ 3 * (2 * al * x.ofLp k) ^ 2 = …
  have := pos1 al x
  --> this : 0 < 1 + sT al x ^ 2
  field_simp
  --> ⊢ 2 ^ 2 * al ^ 2 * x.ofLp k ^ 2 * (sT al x ^ 2 + 1) = (1 + sT al x ^ 2) * al ^ 2 * x.ofLp k ^ 2 * 4
  ring

/-- What is left of the one-electron operator, as a potential. -/
def left (al : ℝ) (G : Space → ℝ) (x : Space) : ℝ :=
  -2 * inn al x ^ 2 + (-4 / ‖x‖ + G x / 2) * out al x ^ 2 - 4 * al ^ 2 * ‖x‖ ^ 2 / (1 + sT al x ^ 2) ^ 2 / 2

variable {F F' : Fin 3 → Space → ℝ} {G W T κ u v : Space → ℝ} {al e μ M : ℝ}

theorem temp_inn (al : ℝ) : Tempered (inn al) := by
  unfold inn sT
  --> ⊢ Tempered fun x => (√(1 + (al * ‖x‖ ^ 2) ^ 2))⁻¹
  refine Tempered.inv (a := 1) (Tempered.sqrt (a := 1) (by fun_prop) one_pos fun x => ?_) one_pos fun x => ?_
  --> x : Space  ⊢ 1 ≤ 1 + (al * ‖x‖ ^ 2) ^ 2
  · nlinarith [sq_nonneg (al * ‖x‖ ^ 2)]
  --> x : Space  ⊢ 1 ≤ √(1 + (al * ‖x‖ ^ 2) ^ 2)
  · rw [one_le_sqrt]; /-> ⊢ 1 ≤ 1 + (al * ‖x‖ ^ 2) ^ 2 -/ nlinarith [sq_nonneg (al * ‖x‖ ^ 2)]

theorem temp_out (al : ℝ) : Tempered (out al) := by
  have := temp_inn al
  --> this : Tempered (inn al)
  unfold out sT
  --> ⊢ Tempered fun x => al * ‖x‖ ^ 2 * (√(1 + (al * ‖x‖ ^ 2) ^ 2))⁻¹
  unfold inn sT at this
  --> this : Tempered fun x => (√(1 + (al * ‖x‖ ^ 2) ^ 2))⁻¹
  fun_prop

theorem kin (hF : ∀ k, WeakDeriv (unit k) (F k) (F' k)) (hG : Weight G)
    (h : ∀ x, G x ≤ ∑ k, (F' k x - F k x ^ 2)) (hu : Test u) :
    (∫ x, left al G x * u x ^ 2) - 384 / π * (∫ x, exp (-4 * ‖x‖) * (inn al x * u x)) ^ 2 ≤
      form₁ (fun x => -4 / ‖x‖) u u := by
  have hV : Weight fun x : Space => -4 / ‖x‖ := by fun_prop
  have hi : Test fun x => inn al x * u x := hu.smooth_mul (smooth_inn al)
  have ho : Test fun x => out al x * u x := hu.smooth_mul (smooth_out al)
  have one : ∀ x, ∑ a ∈ (Finset.univ : Finset (Fin 2)), (![inn al, out al] a x) ^ 2 = 1 := fun x => by
    --> x : Space  ⊢ ∑ a, ![inn al, out al] a x ^ 2 = 1
    simp only [Fin.sum_univ_two, Matrix.cons_val_zero, Matrix.cons_val_one, inn_sq, out_sq]
    --> ⊢ 1 / (1 + sT al x ^ 2) + sT al x ^ 2 / (1 + sT al x ^ 2) = 1
    have := pos1 al x
    --> this : 0 < 1 + sT al x ^ 2
    field_simp
  have key := ims_form₁ hV (Finset.univ : Finset (Fin 2)) (χ := ![inn al, out al])
    (fun a _ => by fin_cases a; exacts [temp_inn al, temp_out al]) one hu.trial
  --> key : (∑ a, form₁ (fun x => -4 / ‖x‖) (fun x => ![inn al, out al] a x * u x) fun x => ![inn al, out al] a x * u x) = form₁ (fun x => -4 / ‖x‖ + ∑ a, gradSq (![inn al, out al] a) x / 2) u u
  simp only [Fin.sum_univ_two, Matrix.cons_val_zero, Matrix.cons_val_one] at key
  --> key : ((form₁ (fun x => -4 / ‖x‖) (fun x => inn al x * u x) fun x => inn al x * u x) + form₁ (fun x => -4 / ‖x‖) (fun x => out al x * u x) fun x => out al x * u x) = form₁ (fun x => -4 / ‖x‖ + (gradSq (inn al) x / 2 + gradSq (out al) x / 2)) u u
  have gap := hydrogen_gap (Z := 4) (by norm_num) 0 hi
  --> gap : (-4 ^ 2 / 8 * ∫ (x : Space), (inn al x * u x) ^ 2) - 3 * 4 ^ 5 / (8 * π) * (∫ (x : Space), rexp (-4 * ‖x - 0‖) * (inn al x * u x)) ^ 2 ≤ form₁ (fun x => -4 / ‖x - 0‖) (fun x => inn al x * u x) fun x => inn al x * u x
  simp only [sub_zero] at gap
  --> gap : … - 3 * 4 ^ 5 / (8 * π) * (∫ (x : Space), rexp (-4 * ‖x‖) * (inn al x * u x)) ^ 2 ≤ form₁ (fun x => -4 / ‖x‖) (fun x => inn al x * u x) fun x => inn al x * u x
  have bar := barta (e := unit) (w := fun _ _ => 1) ho hF (fun _ => by fun_prop) hG
    (Filter.Eventually.of_forall fun x => ⟨fun k => by simp, by simpa using h x⟩)
  --> bar : ∫ (x : Space), G x * (out al x * u x) ^ 2 ≤ ∫ (x : Space), ∑ k, 1 * pd (unit k) (fun x => out al x * u x) x ^ 2
  simp only [one_mul] at bar
  --> bar : … ≤ ∫ (x : Space), ∑ x_1, pd (unit x_1) (fun x => out al x * u x) x ^ 2
  have f2 := form₁_self hV ho.trial
  --> f2 : (form₁ (fun x => -4 / ‖x‖) (fun x => out al x * u x) fun x => out al x * u x) = (∫ (x : Space), gradSq (fun x => out al x * u x) x) / 2 + ∫ (x : Space), -4 / ‖x‖ * (out al x * u x) ^ 2
  have hI := temp_inn al
  --> hI : Tempered (inn al)
  have hO := temp_out al
  --> hO : Tempered (out al)
  have wg : Weight fun x => gradSq (inn al) x / 2 + gradSq (out al) x / 2 := by
    have : (fun x => gradSq (inn al) x / 2 + gradSq (out al) x / 2) =
        fun x => 2 * al ^ 2 * ‖x‖ ^ 2 * (inn al x ^ 2 * inn al x ^ 2) := by
      ext x; rw [← add_div, gradSq_sum, inn_sq]; have := pos1 al x; field_simp; /-> x : Space;  this : 0 < 1 + sT al x ^ 2  ⊢ 4 * al ^ 2 * ‖x‖ ^ 2 = al ^ 2 * ‖x‖ ^ 2 * 2 ^ 2 -/ ring
    rw [this]; /-> ⊢ Weight fun x => 2 * al ^ 2 * ‖x‖ ^ 2 * (inn al x ^ 2 * inn al x ^ 2) -/ fun_prop
  have f3 := form₁_self (V := fun x => -4 / ‖x‖ + (gradSq (inn al) x / 2 + gradSq (out al) x / 2)) (hV.add wg) hu.trial
  --> f3 : form₁ (fun x => -4 / ‖x‖ + (gradSq (inn al) x / 2 + gradSq (out al) x / 2)) u u = (∫ (x : Space), gradSq u x) / 2 + ∫ (x : Space), (-4 / ‖x‖ + (gradSq (inn al) x / 2 + gradSq (out al) x / 2)) * u x ^ 2
  have f4 := form₁_self hV hu.trial
  --> f4 : form₁ (fun x => -4 / ‖x‖) u u = (∫ (x : Space), gradSq u x) / 2 + ∫ (x : Space), -4 / ‖x‖ * u x ^ 2
  have i1 : Integrable fun x => -4 / ‖x‖ * u x ^ 2 := (hV.mul_rapid (hu.rapid.pow 2)).integrable
  have i2 : Integrable fun x => (gradSq (inn al) x / 2 + gradSq (out al) x / 2) * u x ^ 2 :=
    (wg.mul_rapid (hu.rapid.pow 2)).integrable
  have i3 : Integrable fun x => (inn al x * u x) ^ 2 := (hi.rapid.pow 2).integrable
  have i4 : Integrable fun x => -4 / ‖x‖ * (out al x * u x) ^ 2 := (hV.mul_rapid (ho.rapid.pow 2)).integrable
  have i5 : Integrable fun x => G x * (out al x * u x) ^ 2 := (hG.mul_rapid (ho.rapid.pow 2)).integrable
  have f5 : ∫ x, left al G x * u x ^ 2 = -2 * (∫ x, (inn al x * u x) ^ 2) +
      (∫ x, -4 / ‖x‖ * (out al x * u x) ^ 2) + (∫ x, G x * (out al x * u x) ^ 2) / 2 -
      ∫ x, (gradSq (inn al) x / 2 + gradSq (out al) x / 2) * u x ^ 2 := by
    have j1 := integral_add (i3.const_mul (-2)) i4
    --> j1 : ∫ (a : Space), -2 * (inn al a * u a) ^ 2 + -4 / ‖a‖ * (out al a * u a) ^ 2 = (∫ (a : Space), -2 * (inn al a * u a) ^ 2) + ∫ (a : Space), -4 / ‖a‖ * (out al a * u a) ^ 2
    have j2 := integral_add ((i3.const_mul (-2)).add i4) (i5.div_const 2)
    --> j2 : ∫ (a : Space), ((fun x => -2 * (inn al x * u x) ^ 2) + fun x => -4 / ‖x‖ * (out al x * u x) ^ 2) a + G a * (out al a * u a) ^ 2 / 2 = (∫ (a : Space), ((fun x => -2 * (inn al x * u x) ^ 2) + fun x => -4 / ‖x‖ * (out al x * u x) ^ 2) a) + ∫ (a : Space), G a * (out al a * u a) ^ 2 / 2
    have j3 := integral_sub (((i3.const_mul (-2)).add i4).add (i5.div_const 2)) i2
    simp only [Pi.add_apply] at j1 j2 j3
    --> j2 : ∫ (a : Space), -2 * (inn al a * u a) ^ 2 + -4 / ‖a‖ * (out al a * u a) ^ 2 + G a * (out al a * u a) ^ 2 / 2 = (∫ (a : Space), -2 * (inn al a * u a) ^ 2 + -4 / ‖a‖ * (out al a * u a) ^ 2) + …
    --> j3 : ∫ (a : Space), -2 * (inn al a * u a) ^ 2 + -4 / ‖a‖ * (out al a * u a) ^ 2 + G a * (out al a * u a) ^ 2 / 2 - (gradSq (inn al) a / 2 + gradSq (out al) a / 2) * u a ^ 2 = (∫ (a : Space), -2 * (inn al a * u a) ^ 2 + -4 / ‖a‖ * (out al a * u a) ^ 2 + G a * (out al a * u a) ^ 2 / 2) - ∫ (a : Space), (gradSq (inn al) a / 2 + gradSq (out al) a / 2) * u a ^ 2
    rw [← integral_const_mul, ← integral_div, ← j1, ← j2, ← j3]
    --> ⊢ … = ∫ (a : Space), -2 * (inn al a * u a) ^ 2 + -4 / ‖a‖ * (out al a * u a) ^ 2 + G a * (out al a * u a) ^ 2 / 2 - (gradSq (inn al) a / 2 + gradSq (out al) a / 2) * u a ^ 2
    refine integral_congr_ae (Filter.Eventually.of_forall fun x => ?_)
    --> x : Space  ⊢ (fun x => left al G x * u x ^ 2) x = (fun a => …) x
    simp only [left, ← add_div, gradSq_sum]
    --> ⊢ (-2 * inn al x ^ 2 + (-4 / ‖x‖ + G x / 2) * out al x ^ 2 - 4 * al ^ 2 * ‖x‖ ^ 2 / (1 + sT al x ^ 2) ^ 2 / 2) * u x ^ 2 = -2 * (inn al x * u x) ^ 2 + -4 / ‖x‖ * (out al x * u x) ^ 2 + G x * (out al x * u x) ^ 2 / 2 - 4 * al ^ 2 * ‖x‖ ^ 2 / (1 + sT al x ^ 2) ^ 2 / 2 * u x ^ 2
    ring
  have f6 : ∫ x, (-4 / ‖x‖ + (gradSq (inn al) x / 2 + gradSq (out al) x / 2)) * u x ^ 2 =
      (∫ x, -4 / ‖x‖ * u x ^ 2) + ∫ x, (gradSq (inn al) x / 2 + gradSq (out al) x / 2) * u x ^ 2 := by
    rw [← integral_add i1 i2]; congr 1 with x; /-> x : Space  ⊢ … = -4 / ‖x‖ * u x ^ 2 + … -/ ring
  have bar' : ∫ x, G x * (out al x * u x) ^ 2 ≤ ∫ x, gradSq (fun x => out al x * u x) x := bar
  have c : 3 * (4 : ℝ) ^ 5 / (8 * π) = 384 / π := by field_simp; /-> ⊢ 3 * 4 ^ 5 = 8 * 384 -/ norm_num
  rw [c] at gap
  --> gap : … - 384 / π * … ≤ …
  rw [f5]
  --> ⊢ (((-2 * ∫ (x : Space), (inn al x * u x) ^ 2) + ∫ (x : Space), -4 / ‖x‖ * (out al x * u x) ^ 2) + (∫ (x : Space), G x * (out al x * u x) ^ 2) / 2 - ∫ (x : Space), (gradSq (inn al) x / 2 + gradSq (out al) x / 2) * u x ^ 2) - … ≤ form₁ (fun x => -4 / ‖x‖) u u
  rw [f3, f6, f2] at key
  --> key : … + ((∫ (x : Space), gradSq (fun x => out al x * u x) x) / 2 + ∫ (x : Space), -4 / ‖x‖ * (out al x * u x) ^ 2) = (∫ (x : Space), gradSq u x) / 2 + ((∫ (x : Space), -4 / ‖x‖ * u x ^ 2) + ∫ (x : Space), … * u x ^ 2)
  rw [f4]
  --> ⊢ … ≤ (∫ (x : Space), gradSq u x) / 2 + ∫ (x : Space), -4 / ‖x‖ * u x ^ 2
  linarith

/-- A rank-one attraction, against a positive potential. -/
theorem absorb {a : Space → ℝ} {K : ℝ} (ha : Rapid a) (hκ : Slow κ) (hT : Slow T) (hv : Test v) (T0 : ∀ x, 0 ≤ T x)
    (h : ∀ x, κ x * (T x + μ) = 1) (hM : 0 < M) (hK : 0 ≤ K)
    (c : K * ((∫ x, κ x ^ 2 * a x ^ 2 * T x) + μ ^ 2 / M) ≤ 1) :
    K * (∫ x, a x * v x) ^ 2 ≤ (∫ x, T x * v x ^ 2) + M * (∫ x, κ x * a x * v x) ^ 2 := by
  have hvr := hv.rapid
  --> hvr : Rapid v
  have r1 : Rapid fun x => κ x * a x := by fun_prop
  have r2 : Rapid fun x => κ x * a x * v x := by fun_prop
  have mT : Slow fun x => √(T x) := by
    obtain ⟨C, n, hC⟩ := hT.growth
    --> C : ℝ;  n : ℕ;  hC : ∀ (x : Space), |T x| ≤ C * (1 + ‖x‖) ^ n
    refine ⟨hT.measurable.sqrt, max C 1, n, fun x => ?_⟩
    --> x : Space  ⊢ |√(T x)| ≤ max C 1 * (1 + ‖x‖) ^ n
    rw [abs_of_nonneg (sqrt_nonneg _)]
    --> ⊢ √(T x) ≤ max C 1 * (1 + ‖x‖) ^ n
    have h1 : T x ≤ C * (1 + ‖x‖) ^ n := (le_abs_self _).trans (hC x)
    have h2 : 1 ≤ (1 + ‖x‖) ^ n := one_le_pow₀ (by linarith [norm_nonneg x])
    rw [sqrt_le_left (by positivity)]
    --> ⊢ T x ≤ (max C 1 * (1 + ‖x‖) ^ n) ^ 2
    have h3 : C * (1 + ‖x‖) ^ n ≤ max C 1 * (1 + ‖x‖) ^ n := by gcongr; /-> ⊢ C ≤ max C 1 -/ exact le_max_left _ _
    have h4 : 1 ≤ max C 1 * (1 + ‖x‖) ^ n := by nlinarith [le_max_right C 1]
    nlinarith
  have e1 : ∫ x, a x * v x = (∫ x, (κ x * a x * √(T x)) * (√(T x) * v x)) + μ * ∫ x, κ x * a x * v x := by
    rw [← integral_const_mul, ← integral_add]
    --> ⊢ ∫ (x : Space), a x * v x = ∫ (a_1 : Space), κ a_1 * a a_1 * √(T a_1) * (√(T a_1) * v a_1) + μ * (κ a_1 * a a_1 * v a_1)
    · refine integral_congr_ae (Filter.Eventually.of_forall fun x => ?_)
      --> x : Space  ⊢ (fun x => a x * v x) x = (fun a_1 => …) x
      have := h x
      --> this : κ x * (T x + μ) = 1
      have s := mul_self_sqrt (T0 x)
      --> s : √(T x) * √(T x) = T x
      simp only
      --> ⊢ a x * v x = κ x * a x * √(T x) * (√(T x) * v x) + μ * (κ x * a x * v x)
      linear_combination (-a x * v x) * this - κ x * a x * v x * s
    --> ⊢ Integrable (fun x => κ x * a x * √(T x) * (√(T x) * v x)) volume
    · have : Rapid fun x => (κ x * a x * √(T x)) * (√(T x) * v x) := by fun_prop
      exact this.integrable
    --> ⊢ Integrable (fun a_1 => μ * (κ a_1 * a a_1 * v a_1)) volume
    · exact r2.integrable.const_mul _
  have m1 : Rapid fun x => κ x * a x * √(T x) := by fun_prop
  have m2 : Rapid fun x => √(T x) * v x := by fun_prop
  have cs := cauchy_schwarz (Decays₂.memLp (f := fun x => κ x * a x * √(T x)) (by fun_prop))
    (Decays₂.memLp (f := fun x => √(T x) * v x) (by fun_prop))
  --> cs : (∫ (x : Space), κ x * a x * √(T x) * (√(T x) * v x)) ^ 2 ≤ (∫ (x : Space), (κ x * a x * √(T x)) ^ 2) * ∫ (x : Space), (√(T x) * v x) ^ 2
  have e2 : ∫ x, (κ x * a x * √(T x)) ^ 2 = ∫ x, κ x ^ 2 * a x ^ 2 * T x := by
    congr 1 with x; /-> x : Space  ⊢ (κ x * a x * √(T x)) ^ 2 = κ x ^ 2 * a x ^ 2 * T x -/ rw [mul_pow, mul_pow, sq_sqrt (T0 x)]
  have e3 : ∫ x, (√(T x) * v x) ^ 2 = ∫ x, T x * v x ^ 2 := by
    congr 1 with x; /-> x : Space  ⊢ (√(T x) * v x) ^ 2 = T x * v x ^ 2 -/ rw [mul_pow, sq_sqrt (T0 x)]
  rw [e2, e3] at cs
  --> cs : … ≤ (∫ (x : Space), κ x ^ 2 * a x ^ 2 * T x) * ∫ (x : Space), T x * v x ^ 2
  rw [e1]
  --> ⊢ K * ((∫ (x : Space), κ x * a x * √(T x) * (√(T x) * v x)) + μ * ∫ (x : Space), κ x * a x * v x) ^ 2 ≤ …
  set p := ∫ x, (κ x * a x * √(T x)) * (√(T x) * v x)
  --> ⊢ K * (p + μ * ∫ (x : Space), κ x * a x * v x) ^ 2 ≤ …
  set b := ∫ x, κ x * a x * v x
  --> ⊢ K * (p + μ * b) ^ 2 ≤ (∫ (x : Space), T x * v x ^ 2) + M * b ^ 2
  set I := ∫ x, κ x ^ 2 * a x ^ 2 * T x
  set P := ∫ x, T x * v x ^ 2
  --> ⊢ K * (p + μ * b) ^ 2 ≤ P + M * b ^ 2
  have I0 : 0 ≤ I := integral_nonneg fun x => mul_nonneg (by positivity) (T0 x)
  have P0 : 0 ≤ P := integral_nonneg fun x => mul_nonneg (T0 x) (sq_nonneg _)
  have main : (p + μ * b) ^ 2 ≤ (I + μ ^ 2 / M) * (P + M * b ^ 2) := by
    have h1 : (I + μ ^ 2 / M) * (P + M * b ^ 2) = I * P + μ ^ 2 * b ^ 2 + (I * M * b ^ 2 + μ ^ 2 / M * P) := by
      field_simp; /-> ⊢ (I * M + μ ^ 2) * (P + M * b ^ 2) = M * (I * P + μ ^ 2 * b ^ 2) + (I * M ^ 2 * b ^ 2 + μ ^ 2 * P) -/ ring
    have h2 : 2 * (p * (μ * b)) ≤ I * M * b ^ 2 + μ ^ 2 / M * P := by
      have hp : |p| ≤ √I * √P := by
        rw [← sqrt_mul I0]; /-> ⊢ |p| ≤ √(I * P) -/ exact abs_le_sqrt cs
      have h3 : 2 * (√I * √M * |b|) * (|μ| / √M * √P) ≤ (√I * √M * |b|) ^ 2 + (|μ| / √M * √P) ^ 2 := two_mul_le_add_sq _ _
      have sM : 0 < √M := sqrt_pos.2 hM
      have h4 : (√I * √M * |b|) * (|μ| / √M * √P) = √I * √P * (|μ| * |b|) := by field_simp
      rw [mul_pow, mul_pow, mul_pow, div_pow, sq_sqrt I0, sq_sqrt hM.le, sq_sqrt P0, sq_abs, sq_abs, mul_assoc 2, h4] at h3
      --> h3 : 2 * (√I * √P * (|μ| * |b|)) ≤ I * M * b ^ 2 + μ ^ 2 / M * P
      have h5 : p * (μ * b) ≤ √I * √P * (|μ| * |b|) := by
        rw [← abs_mul μ b]
        --> ⊢ p * (μ * b) ≤ √I * √P * |μ * b|
        exact (le_abs_self _).trans (by rw [abs_mul]; /-> ⊢ |p| * |μ * b| ≤ √I * √P * |μ * b| -/ gcongr)
      linarith
    rw [h1]; /-> ⊢ (p + μ * b) ^ 2 ≤ I * P + μ ^ 2 * b ^ 2 + (I * M * b ^ 2 + μ ^ 2 / M * P) -/ nlinarith
  have Q0 : 0 ≤ P + M * b ^ 2 := by positivity
  calc K * (p + μ * b) ^ 2 ≤ K * ((I + μ ^ 2 / M) * (P + M * b ^ 2)) := by gcongr
    _ = K * (I + μ ^ 2 / M) * (P + M * b ^ 2) := by ring
    _ ≤ 1 * (P + M * b ^ 2) := by gcongr
    _ = _ := one_mul _

end BH
end
end

-- Module Geo
section
noncomputable section
namespace BH
open QM Numerics MeasureTheory Real Finset

def PA : Space := !₂[0, 0, 2.507]
def PB : Space := !₂[0, 0, -2.507]
/-- The three centres. -/
def ctr : Fin 3 → Space := ![0, PA, PB]
/-- The type of each. -/
def typ : Fin 3 → ℕ := ![0, 1, 1]

variable {s : ℕ} {x : Space}

theorem nsq (x : Space) : ‖x‖ ^ 2 = x 0 ^ 2 + x 1 ^ 2 + x 2 ^ 2 := by
  simp [EuclideanSpace.norm_sq_eq, Fin.sum_univ_three]

theorem nA (x : Space) : ‖x - PA‖ ^ 2 = x 0 ^ 2 + x 1 ^ 2 + (x 2 - 2.507) ^ 2 := by
  simp [nsq, PA]

theorem nB (x : Space) : ‖x - PB‖ ^ 2 = x 0 ^ 2 + x 1 ^ 2 + (x 2 + 2.507) ^ 2 := by
  simp [nsq, PB]

theorem cauchy3 (a b c d e f : ℝ) : (a * d + b * e + c * f) ^ 2 ≤ (a ^ 2 + b ^ 2 + c ^ 2) * (d ^ 2 + e ^ 2 + f ^ 2) := by
  nlinarith [sq_nonneg (a * e - b * d), sq_nonneg (a * f - c * d), sq_nonneg (b * f - c * e)]

/-- `cos2` is twice a cosine. -/
theorem cos2_eq {c d : Space} {D : ℝ} (h : ‖c - d‖ ^ 2 = D ^ 2) (x : Space) :
    cos2 ‖x - c‖ ‖x - d‖ D = 2 * (∑ k, (x - c) k * (x - d) k) / (‖x - c‖ * ‖x - d‖) := by
  rw [cos2, ← h]
  --> ⊢ (‖x - c‖ ^ 2 + ‖x - d‖ ^ 2 - ‖c - d‖ ^ 2) / (‖x - c‖ * ‖x - d‖) = …
  congr 1
  --> ⊢ ‖x - c‖ ^ 2 + ‖x - d‖ ^ 2 - ‖c - d‖ ^ 2 = 2 * ∑ k, (x - c).ofLp k * (x - d).ofLp k
  simp [nsq, Fin.sum_univ_three]
  --> ⊢ (x.ofLp 0 - c.ofLp 0) ^ 2 + (x.ofLp 1 - c.ofLp 1) ^ 2 + (x.ofLp 2 - c.ofLp 2) ^ 2 + ((x.ofLp 0 - d.ofLp 0) ^ 2 + (x.ofLp 1 - d.ofLp 1) ^ 2 + (x.ofLp 2 - d.ofLp 2) ^ 2) - ((c.ofLp 0 - d.ofLp 0) ^ 2 + (c.ofLp 1 - d.ofLp 1) ^ 2 + (c.ofLp 2 - d.ofLp 2) ^ 2) = 2 * ((x.ofLp 0 - c.ofLp 0) * (x.ofLp 0 - d.ofLp 0) + (x.ofLp 1 - c.ofLp 1) * (x.ofLp 1 - d.ofLp 1) + (x.ofLp 2 - c.ofLp 2) * (x.ofLp 2 - d.ofLp 2))
  ring

theorem abs_cos2_le {c d : Space} {D : ℝ} (h : ‖c - d‖ ^ 2 = D ^ 2) (x : Space) : |cos2 ‖x - c‖ ‖x - d‖ D| ≤ 2 := by
  rw [cos2_eq h, abs_div, abs_mul, abs_two, abs_of_nonneg (by positivity : 0 ≤ ‖x - c‖ * ‖x - d‖), mul_div_assoc]
  --> ⊢ 2 * (|∑ k, (x - c).ofLp k * (x - d).ofLp k| / (‖x - c‖ * ‖x - d‖)) ≤ 2
  have : |∑ k, (x - c) k * (x - d) k| ≤ ‖x - c‖ * ‖x - d‖ := by
    refine abs_le_of_sq_le_sq ?_ (by positivity)
    --> ⊢ (∑ k, (x - c).ofLp k * (x - d).ofLp k) ^ 2 ≤ (‖x - c‖ * ‖x - d‖) ^ 2
    rw [mul_pow, nsq, nsq, Fin.sum_univ_three]
    --> ⊢ ((x - c).ofLp 0 * (x - d).ofLp 0 + (x - c).ofLp 1 * (x - d).ofLp 1 + (x - c).ofLp 2 * (x - d).ofLp 2) ^ 2 ≤ ((x - c).ofLp 0 ^ 2 + (x - c).ofLp 1 ^ 2 + (x - c).ofLp 2 ^ 2) * ((x - d).ofLp 0 ^ 2 + (x - d).ofLp 1 ^ 2 + (x - d).ofLp 2 ^ 2)
    exact cauchy3 _ _ _ _ _ _
  have := div_le_one_of_le₀ this (by positivity)
  --> this : |∑ k, (x - c).ofLp k * (x - d).ofLp k| / (‖x - c‖ * ‖x - d‖) ≤ 1
  linarith

theorem dA : ‖(0 : Space) - PA‖ ^ 2 = 2.507 ^ 2 := by rw [nA]; /-> ⊢ WithLp.ofLp 0 0 ^ 2 + WithLp.ofLp 0 1 ^ 2 + (WithLp.ofLp 0 2 - 2.507) ^ 2 = 2.507 ^ 2 -/ simp
theorem dB : ‖(0 : Space) - PB‖ ^ 2 = 2.507 ^ 2 := by rw [nB]; /-> ⊢ WithLp.ofLp 0 0 ^ 2 + WithLp.ofLp 0 1 ^ 2 + (WithLp.ofLp 0 2 + 2.507) ^ 2 = 2.507 ^ 2 -/ simp
theorem dAB : ‖PA - PB‖ ^ 2 = 5.014 ^ 2 := by rw [nB]; simp [PA]; /-> ⊢ (2.507 + 2.507) ^ 2 = 5.014 ^ 2 -/ norm_num

/-- Component `k` of the field around centre `c`, and its derivative. -/
def Fc (s : ℕ) (c : Fin 3) (k : Fin 3) (x : Space) : ℝ :=
  fld s (typ c) ‖x - ctr c‖ / ‖x - ctr c‖ * (x - ctr c) k
def Fc' (s : ℕ) (c : Fin 3) (k : Fin 3) (x : Space) : ℝ :=
  fld s (typ c) ‖x - ctr c‖ / ‖x - ctr c‖ +
    (fld' s (typ c) ‖x - ctr c‖ - fld s (typ c) ‖x - ctr c‖ / ‖x - ctr c‖) * ((x - ctr c) k / ‖x - ctr c‖) ^ 2

theorem hasDeriv_fld (s k : ℕ) (r : ℝ) : HasDerivAt (fld s k) (fld' s k r) r := by
  unfold fld fld'
  --> ⊢ HasDerivAt (fun x => ∑ i ∈ range 5, bh_c s k i * rexp (-bh_b s k i * x)) (∑ i ∈ range 5, -bh_b s k i * bh_c s k i * rexp (-bh_b s k i * r)) r
  have := HasDerivAt.fun_sum (u := range 5) (A := fun i r => bh_c s k i * exp (-bh_b s k i * r))
    (A' := fun i => -bh_b s k i * bh_c s k i * exp (-bh_b s k i * r)) (x := r) fun i _ => by
      --> i : ℕ;  x✝ : i ∈ range 5
      --> ⊢ HasDerivAt (fun r => bh_c s k i * rexp (-bh_b s k i * r)) (-bh_b s k i * bh_c s k i * rexp (-bh_b s k i * r)) r
      have := (((hasDerivAt_id r).const_mul (-bh_b s k i)).exp).const_mul (bh_c s k i)
      --> this : HasDerivAt (fun y => bh_c s k i * rexp (-bh_b s k i * id y)) (bh_c s k i * (rexp (-bh_b s k i * id r) * (-bh_b s k i * 1))) r
      simp only [id] at this
      --> this : HasDerivAt (fun y => bh_c s k i * rexp (-bh_b s k i * y)) (bh_c s k i * (rexp (-bh_b s k i * r) * (-bh_b s k i * 1))) r
      refine this.congr_deriv ?_
      --> ⊢ bh_c s k i * (rexp (-bh_b s k i * r) * (-bh_b s k i * 1)) = -bh_b s k i * bh_c s k i * rexp (-bh_b s k i * r)
      ring
  --> this : HasDerivAt (fun y => ∑ i ∈ range 5, bh_c s k i * rexp (-bh_b s k i * y)) (∑ i ∈ range 5, -bh_b s k i * bh_c s k i * rexp (-bh_b s k i * r)) r
  exact this

theorem cont_fld (s k : ℕ) : Continuous (fld s k) := by unfold fld; /-> ⊢ Continuous fun x => ∑ i ∈ range 5, bh_c s k i * rexp (-bh_b s k i * x) -/ fun_prop
theorem cont_fld' (s k : ℕ) : Continuous (fld' s k) := by unfold fld'; /-> ⊢ Continuous fun x => ∑ i ∈ range 5, -bh_b s k i * bh_c s k i * rexp (-bh_b s k i * x) -/ fun_prop

theorem bound_fld (hs : Signs s) {k : ℕ} (hk : k < 2) {r : ℝ} (hr : 0 ≤ r) :
    |fld s k r| ≤ ∑ i ∈ range 5, |bh_c s k i| := by
  refine (abs_sum_le_sum_abs _ _).trans (sum_le_sum fun i hi => ?_)
  --> i : ℕ;  hi : i ∈ range 5  ⊢ |bh_c s k i * rexp (-bh_b s k i * r)| ≤ |bh_c s k i|
  rw [abs_mul, abs_exp]
  --> ⊢ |bh_c s k i| * rexp (-bh_b s k i * r) ≤ |bh_c s k i|
  have := hs.b k hk i (mem_range.1 hi)
  --> this : 0 ≤ bh_b s k i
  exact mul_le_of_le_one_right (abs_nonneg _) (exp_le_one_iff.2 (by nlinarith))

theorem bound_fld' (hs : Signs s) {k : ℕ} (hk : k < 2) {r : ℝ} (hr : 0 ≤ r) :
    |fld' s k r| ≤ ∑ i ∈ range 5, |-bh_b s k i * bh_c s k i| := by
  refine (abs_sum_le_sum_abs _ _).trans (sum_le_sum fun i hi => ?_)
  --> i : ℕ;  hi : i ∈ range 5
  --> ⊢ |-bh_b s k i * bh_c s k i * rexp (-bh_b s k i * r)| ≤ |-bh_b s k i * bh_c s k i|
  rw [abs_mul, abs_exp]
  --> ⊢ |-bh_b s k i * bh_c s k i| * rexp (-bh_b s k i * r) ≤ |-bh_b s k i * bh_c s k i|
  have := hs.b k hk i (mem_range.1 hi)
  --> this : 0 ≤ bh_b s k i
  exact mul_le_of_le_one_right (abs_nonneg _) (exp_le_one_iff.2 (by nlinarith))

theorem typ_lt (c : Fin 3) : typ c < 2 := by fin_cases c <;> simp [typ]

theorem slow_fld (hs : Signs s) (c : Fin 3) : Slow fun x : Space => fld s (typ c) ‖x - ctr c‖ :=
  .of_bounded ((cont_fld _ _).comp (by fun_prop)).measurable _ fun x => bound_fld hs (typ_lt c) (norm_nonneg _)

theorem slow_fld' (hs : Signs s) (c : Fin 3) : Slow fun x : Space => fld' s (typ c) ‖x - ctr c‖ :=
  .of_bounded ((cont_fld' _ _).comp (by fun_prop)).measurable _ fun x => bound_fld' hs (typ_lt c) (norm_nonneg _)

theorem weak_Fc (hs : Signs s) (c k : Fin 3) : WeakDeriv (unit k) (Fc s c k) (Fc' s c k) := by
  refine WeakDeriv.radial (ctr c) Set.countable_empty (cont_fld _ _).continuousOn (fun r _ _ => hasDeriv_fld _ _ r) ?_ ?_ k
  --> ⊢ Weight fun x => fld s (typ c) ‖x - ctr c‖ / ‖x - ctr c‖
  · have h1 : Weight fun x : Space => 1 / ‖x - ctr c‖ := by fun_prop
    have := h1.mul_slow (slow_fld hs c)
    --> this : Weight fun x => 1 / ‖x - ctr c‖ * fld s (typ c) ‖x - ctr c‖
    rwa [show (fun x : Space => 1 / ‖x - ctr c‖ * fld s (typ c) ‖x - ctr c‖) =
      fun x => fld s (typ c) ‖x - ctr c‖ / ‖x - ctr c‖ by ext x; ring] at this
  --> ⊢ Weight fun x => fld' s (typ c) ‖x - ctr c‖
  · exact (slow_fld' hs c).weight

theorem slow_Fc (hs : Signs s) (c k : Fin 3) : Slow (Fc s c k) := by
  have h : Slow fun x : Space => (x - ctr c) k / ‖x - ctr c‖ := .of_bounded (by fun_prop) 1 fun x => by
    --> x : Space  ⊢ |(x - ctr c).ofLp k / ‖x - ctr c‖| ≤ 1
    rw [abs_div, abs_norm]
    --> ⊢ |(x - ctr c).ofLp k| / ‖x - ctr c‖ ≤ 1
    exact div_le_one_of_le₀ (PiLp.norm_apply_le (x - ctr c) k) (norm_nonneg _)
  have := (slow_fld hs c).mul h
  --> this : Slow fun x => fld s (typ c) ‖x - ctr c‖ * ((x - ctr c).ofLp k / ‖x - ctr c‖)
  rwa [show (fun x : Space => fld s (typ c) ‖x - ctr c‖ * ((x - ctr c) k / ‖x - ctr c‖)) = Fc s c k by
    ext x; simp only [Fc]; ring] at this

def Ft (s : ℕ) (k : Fin 3) (x : Space) : ℝ := ∑ c, Fc s c k x
def Ft' (s : ℕ) (k : Fin 3) (x : Space) : ℝ := ∑ c, Fc' s c k x

theorem weak_Ft (hs : Signs s) (k : Fin 3) : WeakDeriv (unit k) (Ft s k) (Ft' s k) := by
  have := ((weak_Fc hs 0 k).add (weak_Fc hs 1 k)).add (weak_Fc hs 2 k)
  --> this : WeakDeriv (unit k) (fun x => Fc s 0 k x + Fc s 1 k x + Fc s 2 k x) fun x => Fc' s 0 k x + Fc' s 1 k x + Fc' s 2 k x
  unfold Ft Ft'
  --> ⊢ WeakDeriv (unit k) (fun x => ∑ c, Fc s c k x) fun x => ∑ c, Fc' s c k x
  simpa only [Fin.sum_univ_three] using this

def Gt (s : ℕ) (x : Space) : ℝ := ∑ k, (Ft' s k x - Ft s k x ^ 2)

theorem weight_Gt (hs : Signs s) : Weight (Gt s) := by
  refine Weight.sum _ fun k _ => (weak_Ft hs k).weight'.sub (Slow.weight (Slow.pow ?_ 2))
  --> k : Fin 3;  x✝ : k ∈ univ  ⊢ Slow (Ft s k)
  exact Slow.sum _ fun c _ => slow_Fc hs c k

/-- The electrons' potential, but for the nucleus of charge 4. -/
def Wt (s : ℕ) (x : Space) : ℝ :=
  -bh_h s / ‖x - PA‖ - bh_h s / ‖x - PB‖ + (pot s 0 (bh_w0 s + bh_w1 s * ‖x‖ ^ 2) ‖x‖ +
    pot s 1 (bh_w0 s + bh_w1 s * ‖x‖ ^ 2) ‖x - PA‖ + pot s 1 (bh_w0 s + bh_w1 s * ‖x‖ ^ 2) ‖x - PB‖ -
    1 / √(2 * π * (bh_w0 s + bh_w1 s * ‖x‖ ^ 2)))

theorem div_Fc {c : Fin 3} (h : x ≠ ctr c) :
    ∑ k, Fc' s c k x = fld' s (typ c) ‖x - ctr c‖ + 2 * fld s (typ c) ‖x - ctr c‖ / ‖x - ctr c‖ := by
  have n0 : 0 < ‖x - ctr c‖ := norm_sub_pos_iff.2 h
  have n := nsq (x - ctr c)
  --> n : ‖x - ctr c‖ ^ 2 = (x - ctr c).ofLp 0 ^ 2 + (x - ctr c).ofLp 1 ^ 2 + (x - ctr c).ofLp 2 ^ 2
  simp only [Fc', Fin.sum_univ_three]
  generalize (x - ctr c) 0 = a at *
  --> a : ℝ;  n : ‖x - ctr c‖ ^ 2 = a ^ 2 + (x - ctr c).ofLp 1 ^ 2 + (x - ctr c).ofLp 2 ^ 2  ⊢ (long)
  generalize (x - ctr c) 1 = b at *
  --> b : ℝ;  n : ‖x - ctr c‖ ^ 2 = a ^ 2 + b ^ 2 + (x - ctr c).ofLp 2 ^ 2  ⊢ (long)
  generalize (x - ctr c) 2 = d at *
  --> d : ℝ;  n : ‖x - ctr c‖ ^ 2 = a ^ 2 + b ^ 2 + d ^ 2  ⊢ (long)
  generalize ‖x - ctr c‖ = r at *
  --> r : ℝ;  n0 : 0 < r;  n : r ^ 2 = a ^ 2 + b ^ 2 + d ^ 2
  --> ⊢ fld s (typ c) r / r + (fld' s (typ c) r - fld s (typ c) r / r) * (a / r) ^ 2 + (fld s (typ c) r / r + (fld' s (typ c) r - fld s (typ c) r / r) * (b / r) ^ 2) + (fld s (typ c) r / r + (fld' s (typ c) r - fld s (typ c) r / r) * (d / r) ^ 2) = fld' s (typ c) r + 2 * fld s (typ c) r / r
  generalize fld s (typ c) r = f at *
  --> f : ℝ
  --> ⊢ f / r + (fld' s (typ c) r - f / r) * (a / r) ^ 2 + (f / r + (fld' s (typ c) r - f / r) * (b / r) ^ 2) + (f / r + (fld' s (typ c) r - f / r) * (d / r) ^ 2) = fld' s (typ c) r + 2 * f / r
  generalize fld' s (typ c) r = g at *
  --> g : ℝ
  --> ⊢ f / r + (g - f / r) * (a / r) ^ 2 + (f / r + (g - f / r) * (b / r) ^ 2) + (f / r + (g - f / r) * (d / r) ^ 2) = g + 2 * f / r
  have : (a / r) ^ 2 + (b / r) ^ 2 + (d / r) ^ 2 = 1 := by
    field_simp; /-> ⊢ a ^ 2 + b ^ 2 + d ^ 2 = r ^ 2 -/ exact n.symm
  linear_combination (g - f / r) * this

theorem total_eq (h0 : x ≠ 0) (hA : x ≠ PA) (hB : x ≠ PB) :
    left (bh_al s) (Gt s) x + Wt s x = total s ‖x‖ ‖x - PA‖ ‖x - PB‖ := by
  have d0 := div_Fc (s := s) (c := 0) (by simpa [ctr] using h0)
  --> d0 : ∑ k, Fc' s 0 k x = fld' s (typ 0) ‖x - ctr 0‖ + 2 * fld s (typ 0) ‖x - ctr 0‖ / ‖x - ctr 0‖
  have d1 := div_Fc (s := s) (c := 1) (by simpa [ctr] using hA)
  --> d1 : ∑ k, Fc' s 1 k x = fld' s (typ 1) ‖x - ctr 1‖ + 2 * fld s (typ 1) ‖x - ctr 1‖ / ‖x - ctr 1‖
  have d2 := div_Fc (s := s) (c := 2) (by simpa [ctr] using hB)
  --> d2 : ∑ k, Fc' s 2 k x = fld' s (typ 2) ‖x - ctr 2‖ + 2 * fld s (typ 2) ‖x - ctr 2‖ / ‖x - ctr 2‖
  simp only [ctr, typ, Matrix.cons_val_zero, Matrix.cons_val_one, Matrix.cons_val_two, Matrix.tail_cons,
    Matrix.head_cons, sub_zero, Matrix.cons_val] at d0 d1 d2
  --> d1 : ∑ k, Fc' s 1 k x = fld' s 1 ‖x - PA‖ + 2 * fld s 1 ‖x - PA‖ / ‖x - PA‖
  --> d0 : ∑ k, Fc' s 0 k x = fld' s 0 ‖x‖ + 2 * fld s 0 ‖x‖ / ‖x‖
  --> d2 : ∑ k, Fc' s 2 k x = fld' s 1 ‖x - PB‖ + 2 * fld s 1 ‖x - PB‖ / ‖x - PB‖
  have r0 : 0 < ‖x‖ := norm_pos_iff.2 h0
  have p0 : 0 < ‖x - PA‖ := norm_sub_pos_iff.2 hA
  have q0 : 0 < ‖x - PB‖ := norm_sub_pos_iff.2 hB
  have c1 := cos2_eq dA x
  --> c1 : cos2 ‖x - 0‖ ‖x - PA‖ 2.507 = (2 * ∑ k, (x - 0).ofLp k * (x - PA).ofLp k) / (‖x - 0‖ * ‖x - PA‖)
  have c2 := cos2_eq dB x
  --> c2 : cos2 ‖x - 0‖ ‖x - PB‖ 2.507 = (2 * ∑ k, (x - 0).ofLp k * (x - PB).ofLp k) / (‖x - 0‖ * ‖x - PB‖)
  have c3 := cos2_eq dAB x
  --> c3 : cos2 ‖x - PA‖ ‖x - PB‖ 5.014 = (2 * ∑ k, (x - PA).ofLp k * (x - PB).ofLp k) / (‖x - PA‖ * ‖x - PB‖)
  simp only [sub_zero] at c1 c2
  --> c1 : cos2 ‖x‖ ‖x - PA‖ 2.507 = (2 * ∑ x_1, x.ofLp x_1 * (x - PA).ofLp x_1) / (‖x‖ * ‖x - PA‖)
  --> c2 : cos2 ‖x‖ ‖x - PB‖ 2.507 = (2 * ∑ x_1, x.ofLp x_1 * (x - PB).ofLp x_1) / (‖x‖ * ‖x - PB‖)
  have sq : ∑ k, Ft s k x ^ 2 = field s ‖x‖ ‖x - PA‖ ‖x - PB‖ := by
    rw [field, c1, c2, c3]
    --> ⊢ ∑ k, Ft s k x ^ 2 = fld s 0 ‖x‖ ^ 2 + fld s 1 ‖x - PA‖ ^ 2 + fld s 1 ‖x - PB‖ ^ 2 + fld s 0 ‖x‖ * fld s 1 ‖x - PA‖ * ((2 * ∑ x_1, x.ofLp x_1 * (x - PA).ofLp x_1) / (‖x‖ * ‖x - PA‖)) + fld s 0 ‖x‖ * fld s 1 ‖x - PB‖ * ((2 * ∑ x_1, x.ofLp x_1 * (x - PB).ofLp x_1) / (‖x‖ * ‖x - PB‖)) + fld s 1 ‖x - PA‖ * fld s 1 ‖x - PB‖ * ((2 * ∑ k, (x - PA).ofLp k * (x - PB).ofLp k) / (‖x - PA‖ * ‖x - PB‖))
    simp only [Ft, Fc, ctr, typ, Fin.sum_univ_three, Matrix.cons_val_zero, Matrix.cons_val_one, sub_zero, Matrix.cons_val]
    have n0 := nsq x
    --> n0 : ‖x‖ ^ 2 = x.ofLp 0 ^ 2 + x.ofLp 1 ^ 2 + x.ofLp 2 ^ 2  ⊢ (long)
    have n1 := nsq (x - PA)
    --> n1 : ‖x - PA‖ ^ 2 = (x - PA).ofLp 0 ^ 2 + (x - PA).ofLp 1 ^ 2 + (x - PA).ofLp 2 ^ 2  ⊢ (long)
    have n2 := nsq (x - PB)
    --> n2 : ‖x - PB‖ ^ 2 = (x - PB).ofLp 0 ^ 2 + (x - PB).ofLp 1 ^ 2 + (x - PB).ofLp 2 ^ 2  ⊢ (long)
    generalize (x - PA) 0 = a0 at *
    --> a0 : ℝ;  n1 : ‖x - PA‖ ^ 2 = a0 ^ 2 + (x - PA).ofLp 1 ^ 2 + (x - PA).ofLp 2 ^ 2  ⊢ (long)
    generalize (x - PA) 1 = a1 at *
    --> a1 : ℝ;  n1 : ‖x - PA‖ ^ 2 = a0 ^ 2 + a1 ^ 2 + (x - PA).ofLp 2 ^ 2  ⊢ (long)
    generalize (x - PA) 2 = a2 at *
    --> a2 : ℝ;  n1 : ‖x - PA‖ ^ 2 = a0 ^ 2 + a1 ^ 2 + a2 ^ 2  ⊢ (long)
    generalize (x - PB) 0 = b0 at *
    --> b0 : ℝ;  n2 : ‖x - PB‖ ^ 2 = b0 ^ 2 + (x - PB).ofLp 1 ^ 2 + (x - PB).ofLp 2 ^ 2  ⊢ (long)
    generalize (x - PB) 1 = b1 at *
    --> b1 : ℝ;  n2 : ‖x - PB‖ ^ 2 = b0 ^ 2 + b1 ^ 2 + (x - PB).ofLp 2 ^ 2  ⊢ (long)
    generalize (x - PB) 2 = b2 at *
    --> b2 : ℝ;  n2 : ‖x - PB‖ ^ 2 = b0 ^ 2 + b1 ^ 2 + b2 ^ 2  ⊢ (long)
    generalize ‖x - PA‖ = p at *
    --> p : ℝ;  d1 : ∑ k, Fc' s 1 k x = fld' s 1 p + 2 * fld s 1 p / p;  p0 : 0 < p
    --> c3 : cos2 p ‖x - PB‖ 5.014 = (2 * ∑ k, (x - PA).ofLp k * (x - PB).ofLp k) / (p * ‖x - PB‖)
    --> c1 : cos2 ‖x‖ p 2.507 = (2 * ∑ x_1, x.ofLp x_1 * (x - PA).ofLp x_1) / (‖x‖ * p)
    --> n1 : p ^ 2 = a0 ^ 2 + a1 ^ 2 + a2 ^ 2  ⊢ (long)
    generalize ‖x - PB‖ = q at *
    --> q : ℝ;  d2 : ∑ k, Fc' s 2 k x = fld' s 1 q + 2 * fld s 1 q / q;  q0 : 0 < q
    --> c2 : cos2 ‖x‖ q 2.507 = (2 * ∑ x_1, x.ofLp x_1 * (x - PB).ofLp x_1) / (‖x‖ * q)
    --> n2 : q ^ 2 = b0 ^ 2 + b1 ^ 2 + b2 ^ 2
    --> c3 : cos2 p q 5.014 = (2 * ∑ k, (x - PA).ofLp k * (x - PB).ofLp k) / (p * q)  ⊢ (long)
    generalize ‖x‖ = r at *
    --> r : ℝ;  d0 : ∑ k, Fc' s 0 k x = fld' s 0 r + 2 * fld s 0 r / r;  r0 : 0 < r
    --> n0 : r ^ 2 = x.ofLp 0 ^ 2 + x.ofLp 1 ^ 2 + x.ofLp 2 ^ 2
    --> c1 : cos2 r p 2.507 = (2 * ∑ x_1, x.ofLp x_1 * (x - PA).ofLp x_1) / (r * p)
    --> c2 : cos2 r q 2.507 = (2 * ∑ x_1, x.ofLp x_1 * (x - PB).ofLp x_1) / (r * q)  ⊢ (long)
    generalize fld s 0 r = f
    --> f : ℝ  ⊢ (long)
    generalize fld s 1 p = g
    --> g : ℝ  ⊢ (long)
    generalize fld s 1 q = h
    --> h : ℝ
    --> ⊢ (f / r * x.ofLp 0 + g / p * a0 + h / q * b0) ^ 2 + (f / r * x.ofLp 1 + g / p * a1 + h / q * b1) ^ 2 + (f / r * x.ofLp 2 + g / p * a2 + h / q * b2) ^ 2 = f ^ 2 + g ^ 2 + h ^ 2 + f * g * (2 * (x.ofLp 0 * a0 + x.ofLp 1 * a1 + x.ofLp 2 * a2) / (r * p)) + f * h * (2 * (x.ofLp 0 * b0 + x.ofLp 1 * b1 + x.ofLp 2 * b2) / (r * q)) + g * h * (2 * (a0 * b0 + a1 * b1 + a2 * b2) / (p * q))
    have e0 : (x 0 ^ 2 + x 1 ^ 2 + x 2 ^ 2) / r ^ 2 = 1 := by rw [← n0]; /-> ⊢ r ^ 2 / r ^ 2 = 1 -/ field_simp
    have e1 : (a0 ^ 2 + a1 ^ 2 + a2 ^ 2) / p ^ 2 = 1 := by rw [← n1]; /-> ⊢ p ^ 2 / p ^ 2 = 1 -/ field_simp
    have e2 : (b0 ^ 2 + b1 ^ 2 + b2 ^ 2) / q ^ 2 = 1 := by rw [← n2]; /-> ⊢ q ^ 2 / q ^ 2 = 1 -/ field_simp
    linear_combination (exp := 1) f ^ 2 * e0 + g ^ 2 * e1 + h ^ 2 * e2
  have G : Gt s x = fld' s 0 ‖x‖ + 2 * fld s 0 ‖x‖ / ‖x‖ + (fld' s 1 ‖x - PA‖ + 2 * fld s 1 ‖x - PA‖ / ‖x - PA‖) +
      (fld' s 1 ‖x - PB‖ + 2 * fld s 1 ‖x - PB‖ / ‖x - PB‖) - field s ‖x‖ ‖x - PA‖ ‖x - PB‖ := by
    rw [Gt, sum_sub_distrib, sq, ← d0, ← d1, ← d2]
    --> ⊢ ∑ x_1, Ft' s x_1 x - field s ‖x‖ ‖x - PA‖ ‖x - PB‖ = ∑ k, Fc' s 0 k x + ∑ k, Fc' s 1 k x + ∑ k, Fc' s 2 k x - field s ‖x‖ ‖x - PA‖ ‖x - PB‖
    simp only [Ft', Fin.sum_univ_three]
    --> ⊢ Fc' s 0 0 x + Fc' s 1 0 x + Fc' s 2 0 x + (Fc' s 0 1 x + Fc' s 1 1 x + Fc' s 2 1 x) + (Fc' s 0 2 x + Fc' s 1 2 x + Fc' s 2 2 x) - field s ‖x‖ ‖x - PA‖ ‖x - PB‖ = Fc' s 0 0 x + Fc' s 0 1 x + Fc' s 0 2 x + (Fc' s 1 0 x + Fc' s 1 1 x + Fc' s 1 2 x) + (Fc' s 2 0 x + Fc' s 2 1 x + Fc' s 2 2 x) - field s ‖x‖ ‖x - PA‖ ‖x - PB‖
    ring
  have C : inn (bh_al s) x ^ 2 = bh_C s ‖x‖ := by rw [inn_sq, bh_C, sT]
  have S : out (bh_al s) x ^ 2 = 1 - bh_C s ‖x‖ := by
    rw [out_sq, bh_C, sT]; field_simp; /-> ⊢ bh_al s ^ 2 * ‖x‖ ^ 4 = 1 + bh_al s ^ 2 * ‖x‖ ^ 4 - 1 -/ ring
  have S' : (1 - bh_C s ‖x‖) = bh_al s ^ 2 * ‖x‖ ^ 4 * bh_C s ‖x‖ := by
    rw [bh_C]; field_simp; /-> ⊢ 1 + bh_al s ^ 2 * ‖x‖ ^ 4 - 1 = bh_al s ^ 2 * ‖x‖ ^ 4 -/ ring
  have D : 4 * bh_al s ^ 2 * ‖x‖ ^ 2 / (1 + sT (bh_al s) x ^ 2) ^ 2 / 2 = 2 * bh_al s ^ 2 * ‖x‖ ^ 2 * bh_C s ‖x‖ ^ 2 := by
    rw [bh_C, sT]; field_simp; /-> ⊢ 4 * bh_al s ^ 2 = bh_al s ^ 2 * 2 ^ 2 -/ ring
  have e : (1 - bh_C s ‖x‖) * (fld s 0 ‖x‖ - 4) / ‖x‖ = bh_al s ^ 2 * ‖x‖ ^ 3 * bh_C s ‖x‖ * (fld s 0 ‖x‖ - 4) := by
    rw [S']; /-> ⊢ bh_al s ^ 2 * ‖x‖ ^ 4 * bh_C s ‖x‖ * (fld s 0 ‖x‖ - 4) / ‖x‖ = … -/ field_simp
  rw [left, C, S, D, G, Wt, total, radial, proton, proton, ← e]
  field_simp
  ring

end BH
end
end

-- Module Core
def Core.Facts : Prop :=
  (∀ «s» : ℕ, «s» < (2 : ℕ) → (((0 : ℝ) < (Numerics.«bh_mu» «s»)) ∧ (((0 : ℝ) < (Numerics.«bh_M» «s»)) ∧ ((((384 : ℝ) / Real.pi) * ((∑ «i» ∈ Finset.range (Numerics.«bh_n» «s»), ((Numerics.«bh_T» «s» «i») * (Numerics.«bh_shell» «s» «i»))) + (((Numerics.«bh_mu» «s») ^ (2 : ℕ)) / (Numerics.«bh_M» «s»)))) ≤ (1 : ℝ))))) ∧
  (∀ «s» : ℕ, «s» < (2 : ℕ) → (∀ «i» : ℕ, «i» < (Numerics.«bh_n» «s») → ((Numerics.«bh_g» «s» «i») < (Numerics.«bh_g» «s» («i» + (1 : ℕ)))))) ∧
  True
section
noncomputable section
namespace BH
open QM Numerics MeasureTheory Real Finset

/-- A radial integral. -/
theorem integral_radial (f : ℝ → ℝ) : ∫ x : Space, f ‖x‖ = 4 * π * ∫ r in Set.Ioi 0, r ^ 2 * f r := by
  have := integral_fun_norm_addHaar (volume : Measure Space) f
  rw [this]
  have v : (volume : Measure Space).real (Metric.ball 0 1) = 4 * π / 3 := by
    rw [Measure.real, EuclideanSpace.volume_ball_fin_three]
    simp [ENNReal.toReal_ofReal, pi_pos.le]
    rw [ENNReal.toReal_ofReal (by positivity)]; ring
  rw [v]
  simp [finrank_euclideanSpace]
  ring

theorem hasDeriv_mass (r : ℝ) : HasDerivAt bh_mass (4 * π * (r ^ 2 * exp (-8 * r))) r := by
  unfold bh_mass
  --> ⊢ HasDerivAt (fun R => π / 64 * (1 - rexp (-8 * R) * (1 + 8 * R + 32 * R ^ 2))) (4 * π * (r ^ 2 * rexp (-8 * r))) r
  have h1 : HasDerivAt (fun R : ℝ => exp (-8 * R)) (exp (-8 * r) * -8) r := by
    simpa using ((hasDerivAt_id r).const_mul (-8)).exp
  have h2 : HasDerivAt (fun R : ℝ => 1 + 8 * R + 32 * R ^ 2) (8 + 64 * r) r := by
    have := (((hasDerivAt_id r).const_mul 8).const_add 1).add ((hasDerivAt_pow 2 r).const_mul 32)
    --> this : HasDerivAt ((fun x => 1 + 8 * id x) + fun y => 32 * y ^ 2) (8 * 1 + 32 * (↑2 * r ^ (2 - 1))) r
    refine this.congr_deriv ?_
    --> ⊢ 8 * 1 + 32 * (↑2 * r ^ (2 - 1)) = 8 + 64 * r
    norm_num; /-> ⊢ 32 * (2 * r) = 64 * r -/ ring
  refine (((h1.mul h2).const_sub 1).const_mul (π / 64)).congr_deriv ?_
  --> ⊢ π / 64 * -(rexp (-8 * r) * -8 * (1 + 8 * r + 32 * r ^ 2) + rexp (-8 * r) * (8 + 64 * r)) = 4 * π * (r ^ 2 * rexp (-8 * r))
  ring

theorem tendsto_mass : Filter.Tendsto bh_mass Filter.atTop (nhds (π / 64)) := by
  have h (n : ℕ) := tendsto_pow_mul_exp_neg_atTop_nhds_zero n
  --> h : ∀ (n : ℕ), Filter.Tendsto (fun x => x ^ n * rexp (-x)) Filter.atTop (nhds 0)
  have k : Filter.Tendsto (fun x : ℝ => 8 * x) Filter.atTop Filter.atTop := Filter.tendsto_id.const_mul_atTop (by norm_num)
  have := (((h 0).comp k).add ((h 1).comp k)).add (((h 2).comp k).const_mul (1 / 2))
  --> this : Filter.Tendsto (fun x => ((fun x => x ^ 0 * rexp (-x)) ∘ fun x => 8 * x) x + ((fun x => x ^ 1 * rexp (-x)) ∘ fun x => 8 * x) x + 1 / 2 * ((fun x => x ^ 2 * rexp (-x)) ∘ fun x => 8 * x) x) Filter.atTop (nhds (0 + 0 + 1 / 2 * 0))
  have := (this.const_sub 1).const_mul (π / 64)
  --> this : Filter.Tendsto (fun x => π / 64 * (1 - (… + …))) Filter.atTop (nhds (π / 64 * (1 - (0 + 0 + 1 / 2 * 0))))
  simp only [add_zero, mul_zero, sub_zero, mul_one] at this
  --> this : Filter.Tendsto … Filter.atTop (nhds (π / 64))
  refine this.congr fun x => ?_
  --> x : ℝ
  --> ⊢ π / 64 * (1 - (((fun x => x ^ 0 * rexp (-x)) ∘ fun x => 8 * x) x + ((fun x => x ^ 1 * rexp (-x)) ∘ fun x => 8 * x) x + 1 / 2 * ((fun x => x ^ 2 * rexp (-x)) ∘ fun x => 8 * x) x)) = bh_mass x
  simp only [Function.comp, bh_mass, neg_mul]
  --> ⊢ π / 64 * (1 - ((8 * x) ^ 0 * rexp (-(8 * x)) + (8 * x) ^ 1 * rexp (-(8 * x)) + 1 / 2 * ((8 * x) ^ 2 * rexp (-(8 * x))))) = π / 64 * (1 - rexp (-(8 * x)) * (1 + 8 * x + 32 * x ^ 2))
  ring

theorem integral_shell {a b : ℝ} (ha : 0 ≤ a) (h : a ≤ b) :
    ∫ x : Space, (Set.Ico a b).indicator (fun r => exp (-8 * r)) ‖x‖ = bh_mass b - bh_mass a := by
  rw [integral_radial, ← integral_const_mul]
  --> ⊢ ∫ (a_1 : ℝ) in Set.Ioi 0, 4 * π * (a_1 ^ 2 * (Set.Ico a b).indicator (fun r => rexp (-8 * r)) a_1) = bh_mass b - bh_mass a
  have e : ∀ r ∈ Set.Ioi (0 : ℝ), 4 * π * (r ^ 2 * (Set.Ico a b).indicator (fun r => exp (-8 * r)) r) =
      (Set.Ico a b).indicator (fun r => 4 * π * (r ^ 2 * exp (-8 * r))) r := fun r _ => by
    --> r : ℝ;  x✝ : r ∈ Set.Ioi 0
    --> ⊢ 4 * π * (r ^ 2 * (Set.Ico a b).indicator (fun r => rexp (-8 * r)) r) = (Set.Ico a b).indicator (fun r => 4 * π * (r ^ 2 * rexp (-8 * r))) r
    by_cases hr : r ∈ Set.Ico a b <;> simp [hr]
  rw [setIntegral_congr_fun measurableSet_Ioi e, setIntegral_indicator measurableSet_Ico]
  --> ⊢ ∫ (x : ℝ) in Set.Ioi 0 ∩ Set.Ico a b, 4 * π * (x ^ 2 * rexp (-8 * x)) ∂volume = bh_mass b - bh_mass a
  have : (Set.Ioi 0 ∩ Set.Ico a b : Set ℝ) =ᵐ[volume] Set.Ioc a b := by
    have h1 : (Set.Ioi 0 ∩ Set.Ico a b : Set ℝ) =ᵐ[volume] (Set.Ici 0 ∩ Set.Ico a b : Set ℝ) :=
      Ioi_ae_eq_Ici.inter (Filter.EventuallyEq.refl _ _)
    rw [show (Set.Ici 0 ∩ Set.Ico a b : Set ℝ) = Set.Ico a b from Set.inter_eq_right.2 fun x hx => ha.trans hx.1] at h1
    --> h1 : Set.Ioi 0 ∩ Set.Ico a b =ᵐ[volume] Set.Ico a b
    exact h1.trans Ico_ae_eq_Ioc
  rw [setIntegral_congr_set this, ← intervalIntegral.integral_of_le h]
  --> ⊢ ∫ (x : ℝ) in a..b, 4 * π * (x ^ 2 * rexp (-8 * x)) = bh_mass b - bh_mass a
  exact intervalIntegral.integral_eq_sub_of_hasDerivAt (fun r _ => hasDeriv_mass r)
    (Continuous.intervalIntegrable (by fun_prop) _ _)

theorem integral_tail {a : ℝ} (ha : 0 ≤ a) :
    ∫ x : Space, (Set.Ici a).indicator (fun r => exp (-8 * r)) ‖x‖ = π / 64 - bh_mass a := by
  rw [integral_radial, ← integral_const_mul]
  --> ⊢ ∫ (a_1 : ℝ) in Set.Ioi 0, 4 * π * (a_1 ^ 2 * (Set.Ici a).indicator (fun r => rexp (-8 * r)) a_1) = π / 64 - bh_mass a
  have e : ∀ r ∈ Set.Ioi (0 : ℝ), 4 * π * (r ^ 2 * (Set.Ici a).indicator (fun r => exp (-8 * r)) r) =
      (Set.Ici a).indicator (fun r => 4 * π * (r ^ 2 * exp (-8 * r))) r := fun r _ => by
    --> r : ℝ;  x✝ : r ∈ Set.Ioi 0
    --> ⊢ 4 * π * (r ^ 2 * (Set.Ici a).indicator (fun r => rexp (-8 * r)) r) = (Set.Ici a).indicator (fun r => 4 * π * (r ^ 2 * rexp (-8 * r))) r
    by_cases hr : r ∈ Set.Ici a
    --> hr : r ∈ Set.Ici a
    · simp only [Set.indicator_of_mem hr]
    --> hr : r ∉ Set.Ici a
    · simp only [Set.indicator_of_notMem hr, mul_zero]
  rw [setIntegral_congr_fun measurableSet_Ioi e, setIntegral_indicator measurableSet_Ici]
  --> ⊢ ∫ (x : ℝ) in Set.Ioi 0 ∩ Set.Ici a, 4 * π * (x ^ 2 * rexp (-8 * x)) ∂volume = π / 64 - bh_mass a
  have : (Set.Ioi 0 ∩ Set.Ici a : Set ℝ) =ᵐ[volume] Set.Ioi a := by
    have h1 : (Set.Ioi 0 ∩ Set.Ici a : Set ℝ) =ᵐ[volume] (Set.Ici 0 ∩ Set.Ici a : Set ℝ) :=
      Ioi_ae_eq_Ici.inter (Filter.EventuallyEq.refl _ _)
    rw [show (Set.Ici 0 ∩ Set.Ici a : Set ℝ) = Set.Ici a from Set.inter_eq_right.2 fun x hx => ha.trans hx] at h1
    --> h1 : Set.Ioi 0 ∩ Set.Ici a =ᵐ[volume] Set.Ici a
    exact h1.trans Ioi_ae_eq_Ici.symm
  rw [setIntegral_congr_set this]
  --> ⊢ ∫ (x : ℝ) in Set.Ioi a, 4 * π * (x ^ 2 * rexp (-8 * x)) = π / 64 - bh_mass a
  exact integral_Ioi_of_hasDerivAt_of_nonneg' (fun r _ => hasDeriv_mass r)
    (fun r _ => by positivity) tendsto_mass

/-- What the numbers say about system `s`. -/
structure Good (s : ℕ) : Prop extends Signs s where
  g0 : bh_g s 0 = 0
  mono : ∀ i < bh_n s, bh_g s i < bh_g s (i + 1)
  T : ∀ i < bh_n s, 0 ≤ bh_T s i
  mu : 0 < bh_mu s
  M : 0 < bh_M s
  core : 384 / π * (∑ i ∈ range (bh_n s), bh_T s i * bh_shell s i + bh_mu s ^ 2 / bh_M s) ≤ 1

variable {s : ℕ} (G : Good s)

/-- The shell number `i`. -/
def sh (s i : ℕ) : Set ℝ := Set.Ico (bh_g s i) (bh_g s (i + 1))
def Tf (s : ℕ) (r : ℝ) : ℝ := ∑ i ∈ range (bh_n s), (sh s i).indicator (fun _ => bh_T s i) r

include G

theorem g_mono {i j : ℕ} (h : i ≤ j) (hj : j ≤ bh_n s) : bh_g s i ≤ bh_g s j := by
  induction j, h using Nat.le_induction with
  --> hj : i ≤ bh_n s  ⊢ bh_g s i ≤ bh_g s i
  | base => exact le_rfl
  --> hij : i ≤ j;  ih : j ≤ bh_n s → bh_g s i ≤ bh_g s j;  hj : j + 1 ≤ bh_n s
  --> ⊢ bh_g s i ≤ bh_g s (j + 1)
  | succ j hij ih => exact (ih (by omega)).trans (G.mono j (by omega)).le

theorem g_nonneg {i : ℕ} (h : i ≤ bh_n s) : 0 ≤ bh_g s i := G.g0 ▸ g_mono G (Nat.zero_le i) h

theorem sh_unique {i j : ℕ} {r : ℝ} (hi : i < bh_n s) (hj : j < bh_n s) (h : r ∈ sh s i) (h' : r ∈ sh s j) : i = j := by
  rcases lt_trichotomy i j with k | k | k
  --> k : i < j
  · exact absurd (h.2.trans_le (g_mono G (show i + 1 ≤ j from k) hj.le)) (not_lt.2 h'.1)
  --> k : i = j
  · exact k
  --> k : j < i
  · exact absurd (h'.2.trans_le (g_mono G (show j + 1 ≤ i from k) hi.le)) (not_lt.2 h.1)

theorem exists_sh {r : ℝ} (hr : 0 ≤ r) (h : r < bh_g s (bh_n s)) : ∃ i < bh_n s, r ∈ sh s i := by
  have key : ∀ n ≤ bh_n s, r < bh_g s n → ∃ i < n, r ∈ sh s i := by
    intro n
    --> n : ℕ  ⊢ n ≤ bh_n s → r < bh_g s n → ∃ i < n, r ∈ sh s i
    induction n with
    --> ⊢ 0 ≤ bh_n s → r < bh_g s 0 → ∃ i < 0, r ∈ sh s i
    | zero => intro _ h; rw [G.g0] at h; /-> a✝ : 0 ≤ bh_n s;  h : r < 0 -/ linarith
    | succ n ih =>
      --> ih : n ≤ bh_n s → r < bh_g s n → ∃ i < n, r ∈ sh s i
      --> ⊢ n + 1 ≤ bh_n s → r < bh_g s (n + 1) → ∃ i < n + 1, r ∈ sh s i
      intro hn h
      --> hn : n + 1 ≤ bh_n s;  h : r < bh_g s (n + 1)
      by_cases k : r < bh_g s n
      --> k : r < bh_g s n
      · obtain ⟨i, hi, hi'⟩ := ih (by omega) k
        --> i : ℕ;  hi : i < n;  hi' : r ∈ sh s i
        exact ⟨i, by omega, hi'⟩
      --> k : ¬r < bh_g s n
      · exact ⟨n, by omega, not_lt.1 k, h⟩
  exact key _ le_rfl h

theorem Tf_eq {i : ℕ} {r : ℝ} (hi : i < bh_n s) (h : r ∈ sh s i) : Tf s r = bh_T s i := by
  unfold Tf
  --> ⊢ ∑ i ∈ range (bh_n s), (sh s i).indicator (fun x => bh_T s i) r = bh_T s i
  rw [sum_eq_single_of_mem i (mem_range.2 hi) fun j hj hij => ?_]
  --> ⊢ (sh s i).indicator (fun x => bh_T s i) r = bh_T s i
  · exact Set.indicator_of_mem h _
  --> j : ℕ;  hj : j ∈ range (bh_n s);  hij : j ≠ i  ⊢ (sh s j).indicator (fun x => bh_T s j) r = 0
  · exact Set.indicator_of_notMem (fun h' => hij (sh_unique G (mem_range.1 hj) hi h' h)) _

theorem Tf_far {r : ℝ} (h : bh_g s (bh_n s) ≤ r) : Tf s r = 0 :=
  sum_eq_zero fun j hj => Set.indicator_of_notMem (fun h' =>
    absurd (h'.2.trans_le (g_mono G (show j + 1 ≤ bh_n s from mem_range.1 hj) le_rfl)) (not_lt.2 h)) _

theorem Tf_nonneg (r : ℝ) : 0 ≤ Tf s r :=
  sum_nonneg fun i hi => Set.indicator_nonneg (fun _ _ => G.T i (mem_range.1 hi)) _

/-- The tail of hydrogen's ground state, cut off. -/
def tailf (s : ℕ) (x : Space) : ℝ := exp (-4 * ‖x‖) * inn (bh_al s) x
def kap (s : ℕ) (x : Space) : ℝ := 1 / (Tf s ‖x‖ + bh_mu s)

theorem tailf_sq (x : Space) : tailf s x ^ 2 = bh_C s ‖x‖ * exp (-8 * ‖x‖) := by
  have C : inn (bh_al s) x ^ 2 = bh_C s ‖x‖ := by rw [inn_sq, bh_C, sT]
  rw [tailf, mul_pow, C, ← exp_nat_mul, mul_comm]
  --> ⊢ bh_C s ‖x‖ * rexp (↑2 * (-4 * ‖x‖)) = bh_C s ‖x‖ * rexp (-8 * ‖x‖)
  congr 2; push_cast; /-> ⊢ 2 * (-4 * ‖x‖) = -8 * ‖x‖ -/ ring

omit G in
theorem rapid_tailf (s : ℕ) : Rapid (tailf s) := by
  have h : Trial fun x : Space => exp (-4 * ‖x‖) := Trial.exp (by fun_prop) (a := 4) (by norm_num) 0 fun x => by linarith
  have := temp_inn (bh_al s)
  --> this : Tempered (inn (bh_al s))
  have := h.rapid
  --> this : Rapid fun x => rexp (-4 * ‖x‖)
  unfold tailf
  --> ⊢ Rapid fun x => rexp (-4 * ‖x‖) * inn (bh_al s) x
  fun_prop

theorem slow_Tf : Slow fun x : Space => Tf s ‖x‖ := by
  refine Slow.sum _ fun i hi => ?_
  --> i : ℕ;  hi : i ∈ range (bh_n s)  ⊢ Slow fun x => (sh s i).indicator (fun x => bh_T s i) ‖x‖
  refine .of_bounded ((measurable_const.indicator measurableSet_Ico).comp measurable_norm) |bh_T s i| fun x => ?_
  --> x : Space  ⊢ |(sh s i).indicator (fun x => bh_T s i) ‖x‖| ≤ |bh_T s i|
  by_cases h : ‖x‖ ∈ sh s i
  --> h : ‖x‖ ∈ sh s i
  · rw [Set.indicator_of_mem h]
  --> h : ‖x‖ ∉ sh s i
  · rw [Set.indicator_of_notMem h]; /-> ⊢ |0| ≤ |bh_T s i| -/ simp

theorem slow_kap : Slow (kap s) := by
  refine .of_bounded (measurable_const.div ((slow_Tf G).measurable.add measurable_const)) (1 / bh_mu s) fun x => ?_
  --> x : Space  ⊢ |kap s x| ≤ 1 / bh_mu s
  have := Tf_nonneg G ‖x‖
  --> this : 0 ≤ Tf s ‖x‖
  have := G.mu
  --> this : 0 < bh_mu s
  rw [kap, abs_of_nonneg (by positivity)]
  --> ⊢ 1 / (Tf s ‖x‖ + bh_mu s) ≤ 1 / bh_mu s
  gcongr; /-> ⊢ bh_mu s ≤ Tf s ‖x‖ + bh_mu s -/ linarith

theorem integrable_ind (S : Set ℝ) (hS : MeasurableSet S) :
    Integrable fun x : Space => S.indicator (fun r => exp (-8 * r)) ‖x‖ := by
  have h : Trial fun x : Space => exp (-8 * ‖x‖) := Trial.exp (by fun_prop) (a := 8) (by norm_num) 0 fun x => by linarith
  refine (h.rapid.integrable.indicator (measurable_norm hS)).congr (Filter.Eventually.of_forall fun x => ?_)
  --> x : Space  ⊢ (Norm.norm ⁻¹' S).indicator (fun x => rexp (-8 * ‖x‖)) x = … x
  by_cases hx : ‖x‖ ∈ S
  --> hx : ‖x‖ ∈ S
  · simp [Set.indicator, hx]
  --> hx : ‖x‖ ∉ S
  · simp [Set.indicator, hx]

/-- Both integrals of the core. -/
theorem integral_core (c : ℝ → ℝ) (hc : ∀ t, 0 ≤ t → 0 ≤ c t) (hm : Slow fun x : Space => c (Tf s ‖x‖)) :
    ∫ x, c (Tf s ‖x‖) * tailf s x ^ 2 ≤ ∑ i ∈ range (bh_n s),
      c (bh_T s i) * (bh_C s (bh_g s i) * (bh_mass (bh_g s (i + 1)) - bh_mass (bh_g s i))) +
      c 0 * (π / 64 - bh_mass (bh_g s (bh_n s))) := by
  have I (i : ℕ) := (integrable_ind G (sh s i) measurableSet_Ico).const_mul (c (bh_T s i) * bh_C s (bh_g s i))
  --> I : ∀ (i : ℕ), Integrable (fun x => c (bh_T s i) * bh_C s (bh_g s i) * (sh s i).indicator (fun r => rexp (-8 * r)) ‖x‖) volume
  have J := (integrable_ind G (Set.Ici (bh_g s (bh_n s))) measurableSet_Ici).const_mul (c 0)
  --> J : Integrable (fun x => c 0 * (Set.Ici (bh_g s (bh_n s))).indicator (fun r => rexp (-8 * r)) ‖x‖) volume
  have hi := (rapid_tailf s)
  --> hi : Rapid (tailf s)
  calc _ ≤ ∫ x : Space, (∑ i ∈ range (bh_n s), c (bh_T s i) * bh_C s (bh_g s i) *
          (sh s i).indicator (fun r => exp (-8 * r)) ‖x‖ +
        c 0 * (Set.Ici (bh_g s (bh_n s))).indicator (fun r => exp (-8 * r)) ‖x‖) := by
        refine integral_mono ?_ ((integrable_finsetSum _ fun i _ => I i).add J) fun x => ?_
        --> ⊢ Integrable (fun x => c (Tf s ‖x‖) * tailf s x ^ 2) volume
        · exact ((hi.pow 2).slow_mul hm).integrable
        --> x : Space  ⊢ c (Tf s ‖x‖) * tailf s x ^ 2 ≤ …
        · have e0 : ∀ i ∈ range (bh_n s), 0 ≤ c (bh_T s i) * bh_C s (bh_g s i) *
              (sh s i).indicator (fun r => exp (-8 * r)) ‖x‖ := fun i hi =>
            mul_nonneg (mul_nonneg (hc _ (G.T i (mem_range.1 hi))) C_mem.1.le) (Set.indicator_nonneg (fun _ _ => (exp_pos _).le) _)
          have e1 : 0 ≤ c 0 * (Set.Ici (bh_g s (bh_n s))).indicator (fun r => exp (-8 * r)) ‖x‖ :=
            mul_nonneg (hc 0 le_rfl) (Set.indicator_nonneg (fun _ _ => (exp_pos _).le) _)
          simp only
          rw [tailf_sq G]
          --> ⊢ c (Tf s ‖x‖) * (bh_C s ‖x‖ * rexp (-8 * ‖x‖)) ≤ …
          by_cases h : ‖x‖ < bh_g s (bh_n s)
          --> h : ‖x‖ < bh_g s (bh_n s)
          · obtain ⟨i, hi, hx⟩ := exists_sh G (norm_nonneg x) h
            --> i : ℕ;  hi : i < bh_n s;  hx : ‖x‖ ∈ sh s i
            have := single_le_sum e0 (mem_range.2 hi)
            --> this : c (bh_T s i) * bh_C s (bh_g s i) * (sh s i).indicator (fun r => rexp (-8 * r)) ‖x‖ ≤ ∑ x_1 ∈ range (bh_n s), c (bh_T s x_1) * bh_C s (bh_g s x_1) * (sh s x_1).indicator (fun r => rexp (-8 * r)) ‖x‖
            rw [Set.indicator_of_mem hx] at this
            --> this : c (bh_T s i) * bh_C s (bh_g s i) * rexp (-8 * ‖x‖) ≤ …
            rw [Tf_eq G hi hx]
            --> ⊢ c (bh_T s i) * (bh_C s ‖x‖ * rexp (-8 * ‖x‖)) ≤ …
            have k : bh_C s ‖x‖ ≤ bh_C s (bh_g s i) := C_anti (g_nonneg G hi.le) hx.1
            have : c (bh_T s i) * (bh_C s ‖x‖ * exp (-8 * ‖x‖)) ≤ c (bh_T s i) * bh_C s (bh_g s i) * exp (-8 * ‖x‖) := by
              rw [mul_assoc]
              --> ⊢ c (bh_T s i) * (bh_C s ‖x‖ * rexp (-8 * ‖x‖)) ≤ c (bh_T s i) * (bh_C s (bh_g s i) * rexp (-8 * ‖x‖))
              exact mul_le_mul_of_nonneg_left (mul_le_mul_of_nonneg_right k (exp_pos _).le) (hc _ (G.T i hi))
            linarith
          --> h : ¬‖x‖ < bh_g s (bh_n s)
          · rw [not_lt] at h
            --> h : bh_g s (bh_n s) ≤ ‖x‖
            rw [Tf_far G h, Set.indicator_of_mem (show ‖x‖ ∈ Set.Ici _ from h)]
            --> ⊢ c 0 * (bh_C s ‖x‖ * rexp (-8 * ‖x‖)) ≤ … + c 0 * rexp (-8 * ‖x‖)
            have := sum_nonneg e0
            --> this : 0 ≤ ∑ i ∈ range (bh_n s), c (bh_T s i) * bh_C s (bh_g s i) * (sh s i).indicator (fun r => rexp (-8 * r)) ‖x‖
            have : c 0 * (bh_C s ‖x‖ * exp (-8 * ‖x‖)) ≤ c 0 * (1 * exp (-8 * ‖x‖)) :=
              mul_le_mul_of_nonneg_left (mul_le_mul_of_nonneg_right C_mem.2 (exp_pos _).le) (hc _ le_rfl)
            linarith
    _ = _ := by
        rw [integral_add (integrable_finsetSum _ fun i _ => I i) J, integral_finsetSum _ fun i _ => I i]
        --> ⊢ (∑ i ∈ range (bh_n s), ∫ (a : Space), c (bh_T s i) * bh_C s (bh_g s i) * (sh s i).indicator (fun r => rexp (-8 * r)) ‖a‖) + ∫ (a : Space), c 0 * … (fun r => rexp (-8 * r)) ‖a‖ = …
        simp only [integral_const_mul]
        --> ⊢ (∑ x ∈ range (bh_n s), c (bh_T s x) * bh_C s (bh_g s x) * ∫ (a : Space), (sh s x).indicator (fun r => rexp (-8 * r)) ‖a‖) + c 0 * ∫ (a : Space), … = …
        rw [integral_tail (g_nonneg G le_rfl)]
        --> ⊢ … + … = ∑ i ∈ range (bh_n s), c (bh_T s i) * (bh_C s (bh_g s i) * (bh_mass (bh_g s (i + 1)) - bh_mass (bh_g s i))) + c 0 * (π / 64 - bh_mass (bh_g s (bh_n s)))
        congr 1
        --> ⊢ ∑ x ∈ range (bh_n s), … = …
        refine sum_congr rfl fun i hi => ?_
        --> i : ℕ;  hi : i ∈ range (bh_n s)
        --> ⊢ c (bh_T s i) * bh_C s (bh_g s i) * ∫ (a : Space), (sh s i).indicator (fun r => rexp (-8 * r)) ‖a‖ = …
        rw [sh, integral_shell (g_nonneg G (mem_range.1 hi).le) (G.mono i (mem_range.1 hi)).le]
        --> ⊢ c (bh_T s i) * bh_C s (bh_g s i) * … = c (bh_T s i) * (bh_C s (bh_g s i) * (bh_mass (bh_g s (i + 1)) - bh_mass (bh_g s i)))
        ring

/-- The function that holds the core electron. -/
def holder (s : ℕ) (x : Space) : ℝ := kap s x * tailf s x

theorem rapid_holder : Rapid (holder s) := (rapid_tailf s).slow_mul (slow_kap G)

theorem holder_sq : bh_M s * ∫ x, holder s x ^ 2 ≤ bh_cost s := by
  have hm := G.mu
  --> hm : 0 < bh_mu s
  have key := integral_core G (fun t => 1 / (t + bh_mu s) ^ 2) (fun t ht => by positivity)
    (by have := (slow_kap G).pow 2; /-> this : Slow fun x => kap s x ^ 2  ⊢ Slow fun x => 1 / (Tf s ‖x‖ + bh_mu s) ^ 2 -/ simpa [kap] using this)
  --> key : ∫ (x : Space), 1 / (Tf s ‖x‖ + bh_mu s) ^ 2 * tailf s x ^ 2 ≤ ∑ i ∈ range (bh_n s), 1 / (bh_T s i + bh_mu s) ^ 2 * (bh_C s (bh_g s i) * (bh_mass (bh_g s (i + 1)) - bh_mass (bh_g s i))) + 1 / (0 + bh_mu s) ^ 2 * (π / 64 - bh_mass (bh_g s (bh_n s)))
  have e : ∫ x, holder s x ^ 2 = ∫ x, 1 / (Tf s ‖x‖ + bh_mu s) ^ 2 * tailf s x ^ 2 := by
    congr 1 with x; /-> x : Space  ⊢ holder s x ^ 2 = 1 / (Tf s ‖x‖ + bh_mu s) ^ 2 * tailf s x ^ 2 -/ rw [holder, kap, mul_pow, div_pow, one_pow]
  rw [e, bh_cost]
  --> ⊢ bh_M s * ∫ (x : Space), 1 / (Tf s ‖x‖ + bh_mu s) ^ 2 * tailf s x ^ 2 ≤ bh_M s * (∑ i ∈ range (bh_n s), bh_shell s i + (π / 64 - bh_mass (bh_g s (bh_n s))) / bh_mu s ^ 2)
  refine mul_le_mul_of_nonneg_left (key.trans (le_of_eq ?_)) G.M.le
  --> ⊢ ∑ i ∈ range (bh_n s), 1 / (bh_T s i + bh_mu s) ^ 2 * (bh_C s (bh_g s i) * (bh_mass (bh_g s (i + 1)) - bh_mass (bh_g s i))) + 1 / (0 + bh_mu s) ^ 2 * … = ∑ i ∈ range (bh_n s), bh_shell s i + (π / 64 - bh_mass (bh_g s (bh_n s))) / bh_mu s ^ 2
  simp only [bh_shell, zero_add]
  --> ⊢ … + 1 / bh_mu s ^ 2 * … = ∑ i ∈ range (bh_n s), bh_C s (bh_g s i) * (bh_mass (bh_g s (i + 1)) - bh_mass (bh_g s i)) / (bh_T s i + bh_mu s) ^ 2 + …
  congr 1
  --> ⊢ ∑ i ∈ range (bh_n s), 1 / (bh_T s i + bh_mu s) ^ 2 * (bh_C s (bh_g s i) * (bh_mass (bh_g s (i + 1)) - bh_mass (bh_g s i))) = ∑ i ∈ range (bh_n s), bh_C s (bh_g s i) * (bh_mass (bh_g s (i + 1)) - bh_mass (bh_g s i)) / (bh_T s i + bh_mu s) ^ 2
  · exact sum_congr rfl fun i _ => by ring
  --> ⊢ 1 / bh_mu s ^ 2 * (π / 64 - bh_mass (bh_g s (bh_n s))) = (π / 64 - bh_mass (bh_g s (bh_n s))) / bh_mu s ^ 2
  · ring

theorem hold {u : Space → ℝ} (hu : Test u) : 384 / π * (∫ x, tailf s x * u x) ^ 2 ≤
    (∫ x, Tf s ‖x‖ * u x ^ 2) + bh_M s * (∫ x, holder s x * u x) ^ 2 := by
  have hm := G.mu
  --> hm : 0 < bh_mu s
  refine absorb (κ := kap s) (μ := bh_mu s) (rapid_tailf s) (slow_kap G) (slow_Tf G) hu (fun x => Tf_nonneg G _) (fun x => ?_) G.M
    (by positivity) (le_trans ?_ G.core)
  --> x : Space  ⊢ kap s x * (Tf s ‖x‖ + bh_mu s) = 1
  · have := Tf_nonneg G ‖x‖
    --> this : 0 ≤ Tf s ‖x‖
    rw [kap]; /-> ⊢ 1 / (Tf s ‖x‖ + bh_mu s) * (Tf s ‖x‖ + bh_mu s) = 1 -/ field_simp
  --> ⊢ 384 / π * ((∫ (x : Space), kap s x ^ 2 * tailf s x ^ 2 * Tf s ‖x‖) + bh_mu s ^ 2 / bh_M s) ≤ 384 / π * (∑ i ∈ range (bh_n s), bh_T s i * bh_shell s i + bh_mu s ^ 2 / bh_M s)
  · have key := integral_core G (fun t => t * (1 / (t + bh_mu s) ^ 2)) (fun t ht => by positivity)
      (by have := (slow_Tf G).mul ((slow_kap G).pow 2); /-> this : Slow fun x => Tf s ‖x‖ * kap s x ^ 2  ⊢ Slow fun x => Tf s ‖x‖ * (1 / (Tf s ‖x‖ + bh_mu s) ^ 2) -/ simpa [kap] using this)
    --> key : ∫ (x : Space), Tf s ‖x‖ * (1 / (Tf s ‖x‖ + bh_mu s) ^ 2) * tailf s x ^ 2 ≤ ∑ i ∈ range (bh_n s), bh_T s i * (1 / (bh_T s i + bh_mu s) ^ 2) * (bh_C s (bh_g s i) * (bh_mass (bh_g s (i + 1)) - bh_mass (bh_g s i))) + 0 * (1 / (0 + bh_mu s) ^ 2) * (π / 64 - bh_mass (bh_g s (bh_n s)))
    have e : ∫ x, kap s x ^ 2 * tailf s x ^ 2 * Tf s ‖x‖ =
        ∫ x, Tf s ‖x‖ * (1 / (Tf s ‖x‖ + bh_mu s) ^ 2) * tailf s x ^ 2 := by
      congr 1 with x; rw [kap, div_pow, one_pow]; /-> x : Space  ⊢ 1 / (Tf s ‖x‖ + bh_mu s) ^ 2 * tailf s x ^ 2 * Tf s ‖x‖ = … -/ ring
    rw [e]
    --> ⊢ 384 / π * ((∫ (x : Space), Tf s ‖x‖ * (1 / (Tf s ‖x‖ + bh_mu s) ^ 2) * tailf s x ^ 2) + bh_mu s ^ 2 / bh_M s) ≤ …
    gcongr
    --> ⊢ ∫ (x : Space), … ≤ …
    refine key.trans (le_of_eq ?_)
    --> ⊢ ∑ i ∈ range (bh_n s), bh_T s i * (1 / (bh_T s i + bh_mu s) ^ 2) * (bh_C s (bh_g s i) * (bh_mass (bh_g s (i + 1)) - bh_mass (bh_g s i))) + 0 * (1 / (0 + bh_mu s) ^ 2) * (π / 64 - bh_mass (bh_g s (bh_n s))) = …
    rw [zero_mul, zero_mul, add_zero]
    --> ⊢ ∑ i ∈ range (bh_n s), bh_T s i * (1 / (bh_T s i + bh_mu s) ^ 2) * (bh_C s (bh_g s i) * (bh_mass (bh_g s (i + 1)) - bh_mass (bh_g s i))) = ∑ i ∈ range (bh_n s), bh_T s i * bh_shell s i
    exact sum_congr rfl fun i _ => by rw [bh_shell]; /-> i : ℕ;  x✝ : i ∈ range (bh_n s)  ⊢ … = bh_T s i * (bh_C s (bh_g s i) * (bh_mass (bh_g s (i + 1)) - bh_mass (bh_g s i)) / (bh_T s i + bh_mu s) ^ 2) -/ ring

end BH
end
end

-- Module Lower
section
noncomputable section
namespace BH
open QM Numerics MeasureTheory Real Finset

/-- What the numbers say about the mesh. -/
structure Mesh (s : ℕ) : Prop extends Good s where
  h1 : bh_h s = 0 ∨ bh_h s = 1
  n : bh_n s ≤ 2000 * 10
  m0 : 0 < bh_m s
  R : 2.507 < bh_g s (bh_n s)
  t0 : bh_t s 0 ≤ 0
  tn : bh_g s (bh_n s) + 2.507 ≤ bh_t s (bh_m s)
  t : ∀ j < bh_m s, 0 ≤ bh_t s j
  far : bh_e s ≤ bh_far s (bh_g s (bh_n s)) (bh_g s (bh_n s) - 2.507)
  cell : ∀ i < bh_n s, ∀ j < bh_m s,
    0 < bh_empty (bh_g s i) (bh_g s (i + 1)) (bh_t s j) (bh_t s (j + 1)) ∨
      ((0 < bh_t s j ∨ 0 ≤ bh_safe s (bh_g s i) (bh_g s (i + 1)) (bh_t s j) (bh_t s (j + 1))) ∧
        0 < bh_qlo (bh_g s i) (bh_t s (j + 1)) ∧ bh_e s + bh_T s i ≤ bh_cell s i (bh_g s i) (bh_g s (i + 1)) (bh_t s j) (bh_t s (j + 1)))

variable {s : ℕ} (G : Mesh s) {r p q : ℝ}

theorem exists_t (hm : 0 < bh_m s) {p : ℝ} (h0 : bh_t s 0 ≤ p) (h : p ≤ bh_t s (bh_m s)) :
    ∃ j < bh_m s, bh_t s j ≤ p ∧ p ≤ bh_t s (j + 1) := by
  have key : ∀ n, 0 < n → p ≤ bh_t s n → ∃ i < n, bh_t s i ≤ p ∧ p ≤ bh_t s (i + 1) := by
    intro n
    --> n : ℕ
    induction n with
    --> ⊢ 0 < 0 → p ≤ bh_t s 0 → ∃ i < 0, bh_t s i ≤ p ∧ p ≤ bh_t s (i + 1)
    | zero => intro h; /-> h : 0 < 0 -/ omega
    | succ n ih =>
      --> ih : 0 < n → p ≤ bh_t s n → ∃ i < n, bh_t s i ≤ p ∧ p ≤ bh_t s (i + 1)
      --> ⊢ 0 < n + 1 → p ≤ bh_t s (n + 1) → ∃ i < n + 1, bh_t s i ≤ p ∧ p ≤ bh_t s (i + 1)
      intro _ h
      --> a✝ : 0 < n + 1;  h : p ≤ bh_t s (n + 1)
      rcases Nat.eq_zero_or_pos n with rfl | hn
      --> ih : 0 < 0 → p ≤ bh_t s 0 → ∃ i < 0, bh_t s i ≤ p ∧ p ≤ bh_t s (i + 1);  a✝ : 0 < 0 + 1
      --> h : p ≤ bh_t s (0 + 1)  ⊢ ∃ i < 0 + 1, bh_t s i ≤ p ∧ p ≤ bh_t s (i + 1)
      · exact ⟨0, by omega, h0, h⟩
      --> hn : n > 0
      by_cases k : p ≤ bh_t s n
      --> k : p ≤ bh_t s n
      · obtain ⟨i, hi, hi'⟩ := ih hn k
        --> i : ℕ;  hi : i < n;  hi' : bh_t s i ≤ p ∧ p ≤ bh_t s (i + 1)
        exact ⟨i, by omega, hi'⟩
      --> k : ¬p ≤ bh_t s n
      · exact ⟨n, by omega, (not_le.1 k).le, h⟩
  exact key _ hm h

include G

theorem near (hr : 0 ≤ r) (hp : 0 < p) (hq : 0 < q) (e : p ^ 2 + q ^ 2 = 2 * r ^ 2 + 2 * 2.507 ^ 2) (hpq : p ≤ q)
    (t1 : 2.507 ≤ r + p) (t2 : r ≤ p + 2.507)
    (a : |cos2 r p 2.507| ≤ 2) (b : |cos2 r q 2.507| ≤ 2) (c : |cos2 p q 5.014| ≤ 2) (h : r < bh_g s (bh_n s)) :
    bh_e s + Tf s r ≤ total s r p q := by
  obtain ⟨i, hi, hx⟩ := exists_sh G.toGood hr h
  --> i : ℕ;  hi : i < bh_n s;  hx : r ∈ sh s i
  have hg := g_nonneg G.toGood hi.le
  --> hg : 0 ≤ bh_g s i
  have pr : p ^ 2 ≤ r ^ 2 + 2.507 ^ 2 := by nlinarith
  obtain ⟨j, hj, hj1, hj2⟩ := exists_t G.m0 (p := p) (G.t0.trans hp.le) (le_trans (by nlinarith) G.tn)
  --> j : ℕ;  hj : j < bh_m s;  hj1 : bh_t s j ≤ p;  hj2 : p ≤ bh_t s (j + 1)
  have ht := G.t j hj
  --> ht : 0 ≤ bh_t s j
  have hx2 : r ≤ bh_g s (i + 1) := hx.2.le
  rw [Tf_eq G.toGood hi hx]
  --> ⊢ bh_e s + bh_T s i ≤ total s r p q
  rcases G.cell i hi j hj with no | ⟨safe, q00, yes⟩
  --> no : 0 < bh_empty (bh_g s i) (bh_g s (i + 1)) (bh_t s j) (bh_t s (j + 1))
  · exfalso
    --> ⊢ False
    unfold bh_empty at no
    --> no : 0 < max (max (2.507 - bh_g s (i + 1) - bh_t s (j + 1)) (bh_g s i - 2.507 - bh_t s (j + 1))) (bh_t s j ^ 2 - bh_g s (i + 1) ^ 2 - 2.507 ^ 2)
    rcases lt_max_iff.1 no with no | no
    --> no : 0 < max (2.507 - bh_g s (i + 1) - bh_t s (j + 1)) (bh_g s i - 2.507 - bh_t s (j + 1))
    · rcases lt_max_iff.1 no with no | no
      --> no : 0 < 2.507 - bh_g s (i + 1) - bh_t s (j + 1)
      · linarith
      --> no : 0 < bh_g s i - 2.507 - bh_t s (j + 1)
      · linarith [hx.1]
    --> no : 0 < bh_t s j ^ 2 - bh_g s (i + 1) ^ 2 - 2.507 ^ 2
    · have : bh_t s j ^ 2 ≤ p ^ 2 := by gcongr
      have : r ^ 2 ≤ bh_g s (i + 1) ^ 2 := by gcongr
      linarith
  --> safe : 0 < bh_t s j ∨ 0 ≤ bh_safe s (bh_g s i) (bh_g s (i + 1)) (bh_t s j) (bh_t s (j + 1))
  --> q00 : 0 < bh_qlo (bh_g s i) (bh_t s (j + 1))
  --> yes : bh_e s + bh_T s i ≤ bh_cell s i (bh_g s i) (bh_g s (i + 1)) (bh_t s j) (bh_t s (j + 1))
  · refine yes.trans ?_
    --> ⊢ bh_cell s i (bh_g s i) (bh_g s (i + 1)) (bh_t s j) (bh_t s (j + 1)) ≤ total s r p q
    have q1 : bh_qlo (bh_g s i) (bh_t s (j + 1)) ≤ q := by
      refine sqrt_le_iff.2 ⟨hq.le, max_le (sq_nonneg q) ?_⟩
      --> ⊢ 2 * bh_g s i ^ 2 + 2 * 2.507 ^ 2 - bh_t s (j + 1) ^ 2 ≤ q ^ 2
      have : p ^ 2 ≤ bh_t s (j + 1) ^ 2 := by gcongr
      have : bh_g s i ^ 2 ≤ r ^ 2 := by gcongr; /-> ⊢ bh_g s i ≤ r -/ exact hx.1
      linarith
    have q2 : q ≤ bh_qlo (bh_g s (i + 1)) (bh_t s j) := by
      refine le_sqrt_of_sq_le (le_max_of_le_right ?_)
      --> ⊢ q ^ 2 ≤ 2 * bh_g s (i + 1) ^ 2 + 2 * 2.507 ^ 2 - bh_t s j ^ 2
      have : bh_t s j ^ 2 ≤ p ^ 2 := by gcongr
      have : r ^ 2 ≤ bh_g s (i + 1) ^ 2 := by gcongr
      linarith
    have q0 : 0 ≤ bh_qlo (bh_g s i) (bh_t s (j + 1)) := sqrt_nonneg _
    have k1 := radial_le G.toSigns hg hx.1 hx2
    --> k1 : bh_radial s (bh_g s i) (bh_g s (i + 1)) ≤ radial s r
    have k2 := proton_le G.toSigns hg hx.1 hx2 ht hj1 hj2 hp safe
    --> k2 : bh_proton s (1 - bh_C s (bh_g s i)) (1 - bh_C s (bh_g s (i + 1))) (bh_t s j) (bh_t s (j + 1)) (bh_w0 s + bh_w1 s * bh_g s i ^ 2) (bh_w0 s + bh_w1 s * bh_g s (i + 1) ^ 2) ≤ proton s r p
    have k3 := proton_le G.toSigns hg hx.1 hx2 q0 q1 q2 hq (.inl q00)
    --> k3 : bh_proton s (1 - bh_C s (bh_g s i)) (1 - bh_C s (bh_g s (i + 1))) (bh_qlo (bh_g s i) (bh_t s (j + 1))) (bh_qlo (bh_g s (i + 1)) (bh_t s j)) (bh_w0 s + bh_w1 s * bh_g s i ^ 2) (bh_w0 s + bh_w1 s * bh_g s (i + 1) ^ 2) ≤ proton s r q
    have k4 := field_le G.toSigns hg hx.1 hx2 ht hj1 hj2 q0 q1 q2 a b c
    --> k4 : field s r p q ≤ bh_field s (bh_g s i) (bh_g s (i + 1)) (bh_t s j) (bh_t s (j + 1)) (bh_qlo (bh_g s i) (bh_t s (j + 1))) (bh_qlo (bh_g s (i + 1)) (bh_t s j))
    have c1 := C_anti (s := s) hr hx2
    --> c1 : bh_C s (bh_g s (i + 1)) ≤ bh_C s r
    have m := C_mem (s := s) (r := r)
    --> m : 0 < bh_C s r ∧ bh_C s r ≤ 1
    have m1 := C_mem (s := s) (r := bh_g s (i + 1))
    --> m1 : 0 < bh_C s (bh_g s (i + 1)) ∧ bh_C s (bh_g s (i + 1)) ≤ 1
    have k5 : (1 - bh_C s r) * field s r p q ≤ (1 - bh_C s (bh_g s (i + 1))) * max 0 (bh_field s (bh_g s i) (bh_g s (i + 1))
        (bh_t s j) (bh_t s (j + 1)) (bh_qlo (bh_g s i) (bh_t s (j + 1))) (bh_qlo (bh_g s (i + 1)) (bh_t s j))) :=
      (mul_le_mul_of_nonneg_left (k4.trans (le_max_right _ _)) (by linarith)).trans
        (mul_le_mul_of_nonneg_right (by linarith) (le_max_left _ _))
    simp only [bh_cell, bh_rad, hi, if_true, total]
    linarith

omit G in
theorem size_mono (hs : Signs s) {k : ℕ} (hk : k < 2) {a b : ℝ} (h : a ≤ b) :
    |fld s k b| ≤ bh_size s k a ∧ |fld' s k b| ≤ bh_slope s k a := by
  constructor
  --> ⊢ |fld s k b| ≤ bh_size s k a
  · refine (abs_sum_le_sum_abs _ _).trans (sum_le_sum fun i hi => ?_)
    --> i : ℕ;  hi : i ∈ range 5
    --> ⊢ |bh_c s k i * rexp (-bh_b s k i * b)| ≤ |bh_c s k i| * rexp (-bh_b s k i * a)
    rw [abs_mul, abs_exp]
    --> ⊢ |bh_c s k i| * rexp (-bh_b s k i * b) ≤ |bh_c s k i| * rexp (-bh_b s k i * a)
    exact mul_le_mul_of_nonneg_left (exp_mem (hs.b k hk i (mem_range.1 hi)) h le_rfl).2 (abs_nonneg _)
  --> ⊢ |fld' s k b| ≤ bh_slope s k a
  · refine (abs_sum_le_sum_abs _ _).trans (sum_le_sum fun i hi => ?_)
    --> i : ℕ;  hi : i ∈ range 5
    --> ⊢ |-bh_b s k i * bh_c s k i * rexp (-bh_b s k i * b)| ≤ |bh_b s k i * bh_c s k i| * rexp (-bh_b s k i * a)
    rw [abs_mul, abs_exp, neg_mul, abs_neg]
    --> ⊢ |bh_b s k i * bh_c s k i| * rexp (-bh_b s k i * b) ≤ |bh_b s k i * bh_c s k i| * rexp (-bh_b s k i * a)
    exact mul_le_mul_of_nonneg_left (exp_mem (hs.b k hk i (mem_range.1 hi)) h le_rfl).2 (abs_nonneg _)

omit G in
theorem pot_ge (hs : Signs s) {k : ℕ} (hk : k < 2) {w a b : ℝ} (hw : 0 ≤ w) (ha : 0 < a) (h : a ≤ b) :
    -(bh_neg s k / a) ≤ pot s k w b := by
  rw [bh_neg, pot, sum_div, ← sum_neg_distrib]
  --> ⊢ ∑ x ∈ range 4, -(max 0 (-bh_q s k x) / a) ≤ ∑ i ∈ range 4, bh_q s k i * bh_soft (w + bh_v s k i) b
  refine sum_le_sum fun i hi => ?_
  --> i : ℕ;  hi : i ∈ range 4  ⊢ -(max 0 (-bh_q s k i) / a) ≤ bh_q s k i * bh_soft (w + bh_v s k i) b
  have hv := hs.v k hk i (mem_range.1 hi)
  --> hv : 0 < bh_v s k i
  have hb := ha.trans_le h
  --> hb : 0 < b
  have w0 : 0 < w + bh_v s k i := by linarith
  have s0 : 0 ≤ bh_soft (w + bh_v s k i) b := by rw [soft_eq w0]; /-> ⊢ 0 ≤ softCoulomb (1 / √(w + bh_v s k i)) b -/ exact softCoulomb_nonneg (by positivity) _
  have s1 : bh_soft (w + bh_v s k i) b ≤ 1 / a := by
    rw [soft_eq w0]; /-> ⊢ softCoulomb (1 / √(w + bh_v s k i)) b ≤ 1 / a -/ exact (softCoulomb_le _ hb).trans (by gcongr)
  rcases le_total 0 (bh_q s k i) with h | h
  --> h : 0 ≤ bh_q s k i
  · rw [max_eq_left (by linarith), zero_div, neg_zero]; /-> ⊢ 0 ≤ bh_q s k i * bh_soft (w + bh_v s k i) b -/ positivity
  --> h : bh_q s k i ≤ 0
  · rw [max_eq_right (by linarith)]
    --> ⊢ -(-bh_q s k i / a) ≤ bh_q s k i * bh_soft (w + bh_v s k i) b
    have := mul_le_mul_of_nonpos_left s1 h
    --> this : bh_q s k i * (1 / a) ≤ bh_q s k i * bh_soft (w + bh_v s k i) b
    rw [neg_div, neg_neg, div_eq_mul_one_div]; /-> ⊢ bh_q s k i * (1 / a) ≤ bh_q s k i * bh_soft (w + bh_v s k i) b -/ exact this

theorem far' (h : bh_g s (bh_n s) ≤ r) (hp : r - 2.507 ≤ p) (hq : r - 2.507 ≤ q)
    (a : |cos2 r p 2.507| ≤ 2) (b : |cos2 r q 2.507| ≤ 2) (c : |cos2 p q 5.014| ≤ 2) :
    bh_e s + Tf s r ≤ total s r p q := by
  rw [Tf_far G.toGood h, add_zero]
  --> ⊢ bh_e s ≤ total s r p q
  refine G.far.trans ?_
  --> ⊢ bh_far s (bh_g s (bh_n s)) (bh_g s (bh_n s) - 2.507) ≤ total s r p q
  have hR := G.R
  --> hR : 2.507 < bh_g s (bh_n s)
  have S := G.toSigns
  --> S : Signs s
  generalize bh_g s (bh_n s) = g at *
  --> g : ℝ;  h : g ≤ r;  hR : 2.507 < g  ⊢ bh_far s g (g - 2.507) ≤ total s r p q
  have ha := S.al
  --> ha : 0 < bh_al s
  have hw0 := S.w0
  --> hw0 : 0 < bh_w0 s
  have hw1 := S.w1
  --> hw1 : 0 ≤ bh_w1 s
  have hg : 0 < g := by linarith
  have hr : 0 < r := by linarith
  have hd : 0 < g - 2.507 := by linarith
  have p0 : g - 2.507 ≤ p := by linarith
  have q0 : g - 2.507 ≤ q := by linarith
  have pp : 0 < p := by linarith
  have qq : 0 < q := by linarith
  have f0 := size_mono S (k := 0) (by norm_num) h
  --> f0 : |fld s 0 r| ≤ bh_size s 0 g ∧ |fld' s 0 r| ≤ bh_slope s 0 g
  have f1 := size_mono S (k := 1) (by norm_num) p0
  --> f1 : |fld s 1 p| ≤ bh_size s 1 (g - 2.507) ∧ |fld' s 1 p| ≤ bh_slope s 1 (g - 2.507)
  have f2 := size_mono S (k := 1) (by norm_num) q0
  --> f2 : |fld s 1 q| ≤ bh_size s 1 (g - 2.507) ∧ |fld' s 1 q| ≤ bh_slope s 1 (g - 2.507)
  have hw : 0 ≤ bh_w0 s + bh_w1 s * r ^ 2 := by positivity
  have u0 := pot_ge S (k := 0) (by norm_num) hw hg h
  --> u0 : -(bh_neg s 0 / g) ≤ pot s 0 (bh_w0 s + bh_w1 s * r ^ 2) r
  have u1 := pot_ge S (k := 1) (by norm_num) hw hd p0
  --> u1 : -(bh_neg s 1 / (g - 2.507)) ≤ pot s 1 (bh_w0 s + bh_w1 s * r ^ 2) p
  have u2 := pot_ge S (k := 1) (by norm_num) hw hd q0
  --> u2 : -(bh_neg s 1 / (g - 2.507)) ≤ pot s 1 (bh_w0 s + bh_w1 s * r ^ 2) q
  have C1 := C_anti (s := s) hg.le h
  --> C1 : bh_C s r ≤ bh_C s g
  have C2 := C_mem (s := s) (r := r)
  --> C2 : 0 < bh_C s r ∧ bh_C s r ≤ 1
  have t : 1 / √(2 * π * (bh_w0 s + bh_w1 s * r ^ 2)) ≤ 1 / √(2 * π * (bh_w0 s + bh_w1 s * g ^ 2)) := by gcongr
  -- the radial terms
  have e1 : bh_al s ^ 2 * r ^ 3 * bh_C s r = (1 - bh_C s r) / r := by
    rw [bh_C]; field_simp; /-> ⊢ bh_al s ^ 2 * r ^ 4 = 1 + bh_al s ^ 2 * r ^ 4 - 1 -/ ring
  have hh := S.h
  --> hh : 0 ≤ bh_h s
  have small {x y z : ℝ} (hx : |x| ≤ y) (hz : 0 < z) (z' : ℝ) (hz' : z ≤ z') : -(y / z) ≤ (1 - bh_C s r) * x / z' := by
    have h0 : 0 ≤ y := (abs_nonneg _).trans hx
    have h1 : |(1 - bh_C s r) * x| ≤ y := by
      rw [abs_mul, abs_of_nonneg (by linarith : 0 ≤ 1 - bh_C s r)]
      --> ⊢ (1 - bh_C s r) * |x| ≤ y
      nlinarith [abs_nonneg x]
    have h2 := (abs_le.1 h1).1
    --> h2 : -y ≤ (1 - bh_C s r) * x
    have hz2 := hz.trans_le hz'
    --> hz2 : 0 < z'
    calc -(y / z) ≤ -(y / z') := neg_le_neg (div_le_div_of_nonneg_left h0 hz hz')
      _ = -y / z' := by ring
      _ ≤ _ := div_le_div_of_nonneg_right h2 hz2.le
  have r1 : -((4 + bh_size s 0 g) / g) ≤ bh_al s ^ 2 * r ^ 3 * bh_C s r * (fld s 0 r - 4) := by
    rw [e1]
    --> ⊢ -((4 + bh_size s 0 g) / g) ≤ (1 - bh_C s r) / r * (fld s 0 r - 4)
    have : |fld s 0 r - 4| ≤ 4 + bh_size s 0 g := by
      rw [abs_le] at *; constructor <;> linarith [f0.1.1, f0.1.2]
    refine (small this hg r h).trans (le_of_eq (by ring))
  have r2 := small f0.2 one_pos 2 (by norm_num)
  --> r2 : -(bh_slope s 0 g / 1) ≤ (1 - bh_C s r) * fld' s 0 r / 2
  have r2 : -(bh_slope s 0 g / 2) ≤ (1 - bh_C s r) * fld' s 0 r / 2 := by
    have := small f0.2 one_pos 1 le_rfl
    --> this : -(bh_slope s 0 g / 1) ≤ (1 - bh_C s r) * fld' s 0 r / 1
    linarith
  have r3 : 2 * bh_al s ^ 2 * r ^ 2 * bh_C s r ^ 2 ≤ 2 / (bh_al s ^ 2 * g ^ 6) := by
    have : bh_C s r ≤ 1 / (bh_al s * r ^ 2) ^ 2 := by
      rw [bh_C]; gcongr; /-> ⊢ (bh_al s * r ^ 2) ^ 2 ≤ 1 + (bh_al s * r ^ 2) ^ 2 -/ linarith
    calc 2 * bh_al s ^ 2 * r ^ 2 * bh_C s r ^ 2 ≤ 2 * bh_al s ^ 2 * r ^ 2 * (1 / (bh_al s * r ^ 2) ^ 2) ^ 2 := by
          gcongr; exact C2.1.le
      _ = 2 / (bh_al s ^ 2 * r ^ 6) := by field_simp
      _ ≤ _ := by gcongr
  have proton1 {p : ℝ} (p0 : g - 2.507 ≤ p) (f : |fld s 1 p| ≤ bh_size s 1 (g - 2.507) ∧ |fld' s 1 p| ≤ bh_slope s 1 (g - 2.507)) :
      -((bh_h s + bh_size s 1 (g - 2.507)) / (g - 2.507)) - bh_slope s 1 (g - 2.507) / 2 ≤
        ((1 - bh_C s r) * fld s 1 p - bh_h s) / p + (1 - bh_C s r) * fld' s 1 p / 2 := by
    have h1 := small f.1 hd p p0
    --> h1 : -(bh_size s 1 (g - 2.507) / (g - 2.507)) ≤ (1 - bh_C s r) * fld s 1 p / p
    have h2 := small f.2 one_pos 1 le_rfl
    --> h2 : -(bh_slope s 1 (g - 2.507) / 1) ≤ (1 - bh_C s r) * fld' s 1 p / 1
    have h3 : bh_h s / p ≤ bh_h s / (g - 2.507) := by gcongr
    rw [sub_div, add_div]
    --> ⊢ -(bh_h s / (g - 2.507) + bh_size s 1 (g - 2.507) / (g - 2.507)) - bh_slope s 1 (g - 2.507) / 2 ≤ (1 - bh_C s r) * fld s 1 p / p - bh_h s / p + (1 - bh_C s r) * fld' s 1 p / 2
    linarith
  have k1 := proton1 p0 f1
  --> k1 : -((bh_h s + bh_size s 1 (g - 2.507)) / (g - 2.507)) - bh_slope s 1 (g - 2.507) / 2 ≤ ((1 - bh_C s r) * fld s 1 p - bh_h s) / p + (1 - bh_C s r) * fld' s 1 p / 2
  have k2 := proton1 q0 f2
  --> k2 : -((bh_h s + bh_size s 1 (g - 2.507)) / (g - 2.507)) - bh_slope s 1 (g - 2.507) / 2 ≤ ((1 - bh_C s r) * fld s 1 q - bh_h s) / q + (1 - bh_C s r) * fld' s 1 q / 2
  have F : field s r p q ≤ (bh_size s 0 g + 2 * bh_size s 1 (g - 2.507)) ^ 2 := by
    have cr {x y X Y c : ℝ} (hx : |x| ≤ X) (hy : |y| ≤ Y) (hc : |c| ≤ 2) : x * y * c ≤ X * Y * 2 := by
      refine (le_abs_self _).trans ?_
      --> ⊢ |x * y * c| ≤ X * Y * 2
      rw [abs_mul, abs_mul]
      --> ⊢ |x| * |y| * |c| ≤ X * Y * 2
      have := (abs_nonneg x).trans hx
      --> this : 0 ≤ X
      have := (abs_nonneg y).trans hy
      --> this : 0 ≤ Y
      gcongr
    have sq' {x X : ℝ} (hx : |x| ≤ X) : x ^ 2 ≤ X ^ 2 := by rw [← sq_abs]; /-> ⊢ |x| ^ 2 ≤ X ^ 2 -/ gcongr
    have := cr f0.1 f1.1 a
    --> this : fld s 0 r * fld s 1 p * cos2 r p 2.507 ≤ bh_size s 0 g * bh_size s 1 (g - 2.507) * 2
    have := cr f0.1 f2.1 b
    --> this : fld s 0 r * fld s 1 q * cos2 r q 2.507 ≤ bh_size s 0 g * bh_size s 1 (g - 2.507) * 2
    have := cr f1.1 f2.1 c
    --> this : fld s 1 p * fld s 1 q * cos2 p q 5.014 ≤ bh_size s 1 (g - 2.507) * bh_size s 1 (g - 2.507) * 2
    have := sq' f0.1
    --> this : fld s 0 r ^ 2 ≤ bh_size s 0 g ^ 2
    have := sq' f1.1
    --> this : fld s 1 p ^ 2 ≤ bh_size s 1 (g - 2.507) ^ 2
    have := sq' f2.1
    --> this : fld s 1 q ^ 2 ≤ bh_size s 1 (g - 2.507) ^ 2
    rw [field]
    --> ⊢ fld s 0 r ^ 2 + fld s 1 p ^ 2 + fld s 1 q ^ 2 + fld s 0 r * fld s 1 p * cos2 r p 2.507 + fld s 0 r * fld s 1 q * cos2 r q 2.507 + fld s 1 p * fld s 1 q * cos2 p q 5.014 ≤ …
    linarith
  have F' : (1 - bh_C s r) * field s r p q ≤ (bh_size s 0 g + 2 * bh_size s 1 (g - 2.507)) ^ 2 := by
    have h0 : 0 ≤ 1 - bh_C s r := by linarith
    have := mul_le_mul_of_nonneg_left F h0
    --> this : (1 - bh_C s r) * field s r p q ≤ (1 - bh_C s r) * (bh_size s 0 g + 2 * bh_size s 1 (g - 2.507)) ^ 2
    nlinarith [sq_nonneg (bh_size s 0 g + 2 * bh_size s 1 (g - 2.507)), C2.1]
  have d1 : (4 + bh_size s 0 g + bh_neg s 0) / g = (4 + bh_size s 0 g) / g + bh_neg s 0 / g := by ring
  have d2 : 2 * (bh_h s + bh_size s 1 (g - 2.507) + bh_neg s 1) / (g - 2.507) =
    2 * ((bh_h s + bh_size s 1 (g - 2.507)) / (g - 2.507)) + 2 * (bh_neg s 1 / (g - 2.507)) := by ring
  rw [bh_far, d1, d2, total, radial, proton, proton]
  linarith

/-- The potential lies above the bound everywhere. -/
theorem point {x : Space} (h0 : x ≠ 0) (hA : x ≠ PA) (hB : x ≠ PB) :
    bh_e s + Tf s ‖x‖ ≤ left (bh_al s) (Gt s) x + Wt s x := by
  rw [total_eq h0 hA hB]
  --> ⊢ bh_e s + Tf s ‖x‖ ≤ total s ‖x‖ ‖x - PA‖ ‖x - PB‖
  have a := abs_cos2_le dA x
  --> a : |cos2 ‖x - 0‖ ‖x - PA‖ 2.507| ≤ 2
  have b := abs_cos2_le dB x
  --> b : |cos2 ‖x - 0‖ ‖x - PB‖ 2.507| ≤ 2
  have c := abs_cos2_le dAB x
  --> c : |cos2 ‖x - PA‖ ‖x - PB‖ 5.014| ≤ 2
  have c' := abs_cos2_le (c := PB) (d := PA) (D := 5.014) (by rw [norm_sub_rev]; exact dAB) x
  --> c' : |cos2 ‖x - PB‖ ‖x - PA‖ 5.014| ≤ 2
  simp only [sub_zero] at a b
  --> a : |cos2 ‖x‖ ‖x - PA‖ 2.507| ≤ 2;  b : |cos2 ‖x‖ ‖x - PB‖ 2.507| ≤ 2
  have r0 : 0 < ‖x‖ := norm_pos_iff.2 h0
  have p0 : 0 < ‖x - PA‖ := norm_sub_pos_iff.2 hA
  have q0 : 0 < ‖x - PB‖ := norm_sub_pos_iff.2 hB
  have NA : ‖PA‖ = 2.507 := by
    have := dA; rw [zero_sub, norm_neg] at this
    --> this : ‖PA‖ ^ 2 = 2.507 ^ 2
    exact (pow_left_inj₀ (norm_nonneg _) (by norm_num) two_ne_zero).1 this
  have NB : ‖PB‖ = 2.507 := by
    have := dB; rw [zero_sub, norm_neg] at this
    --> this : ‖PB‖ ^ 2 = 2.507 ^ 2
    exact (pow_left_inj₀ (norm_nonneg _) (by norm_num) two_ne_zero).1 this
  have tA1 := norm_sub_norm_le x PA
  --> tA1 : ‖x‖ - ‖PA‖ ≤ ‖x - PA‖
  have tB1 := norm_sub_norm_le x PB
  --> tB1 : ‖x‖ - ‖PB‖ ≤ ‖x - PB‖
  have tA2 := norm_sub_norm_le PA x
  --> tA2 : ‖PA‖ - ‖x‖ ≤ ‖PA - x‖
  have tB2 := norm_sub_norm_le PB x
  --> tB2 : ‖PB‖ - ‖x‖ ≤ ‖PB - x‖
  rw [norm_sub_rev] at tA2 tB2
  --> tA2 : ‖PA‖ - ‖x‖ ≤ ‖x - PA‖;  tB2 : ‖PB‖ - ‖x‖ ≤ ‖x - PB‖
  have e : ‖x - PA‖ ^ 2 + ‖x - PB‖ ^ 2 = 2 * ‖x‖ ^ 2 + 2 * 2.507 ^ 2 := by rw [nA, nB, nsq]; /-> ⊢ x.ofLp 0 ^ 2 + x.ofLp 1 ^ 2 + (x.ofLp 2 - 2.507) ^ 2 + (x.ofLp 0 ^ 2 + x.ofLp 1 ^ 2 + (x.ofLp 2 + 2.507) ^ 2) = 2 * (x.ofLp 0 ^ 2 + x.ofLp 1 ^ 2 + x.ofLp 2 ^ 2) + 2 * 2.507 ^ 2 -/ ring
  rcases lt_or_ge ‖x‖ (bh_g s (bh_n s)) with h | h
  --> h : ‖x‖ < bh_g s (bh_n s)
  · rcases le_total ‖x - PA‖ ‖x - PB‖ with k | k
    --> k : ‖x - PA‖ ≤ ‖x - PB‖
    · exact near G r0.le p0 q0 e k (by linarith) (by linarith) a b c h
    --> k : ‖x - PB‖ ≤ ‖x - PA‖
    · have := near G r0.le q0 p0 (by linarith) k (by linarith) (by linarith) b a c' h
      --> this : bh_e s + Tf s ‖x‖ ≤ total s ‖x‖ ‖x - PB‖ ‖x - PA‖
      refine this.trans (le_of_eq ?_)
      --> ⊢ total s ‖x‖ ‖x - PB‖ ‖x - PA‖ = total s ‖x‖ ‖x - PA‖ ‖x - PB‖
      have cc : cos2 ‖x - PB‖ ‖x - PA‖ 5.014 = cos2 ‖x - PA‖ ‖x - PB‖ 5.014 := by
        simp only [cos2]; /-> ⊢ (‖x - PB‖ ^ 2 + ‖x - PA‖ ^ 2 - 5.014 ^ 2) / (‖x - PB‖ * ‖x - PA‖) = (‖x - PA‖ ^ 2 + ‖x - PB‖ ^ 2 - 5.014 ^ 2) / (‖x - PA‖ * ‖x - PB‖) -/ rw [mul_comm, add_comm (‖x - PB‖ ^ 2)]
      simp only [total, field, cc]
      ring
  --> h : bh_g s (bh_n s) ≤ ‖x‖
  · exact far' G h (by linarith) (by linarith) a b c

end BH
end
end

-- Module Self
section
noncomputable section
namespace BH
open QM Numerics MeasureTheory Real Finset

variable {s : ℕ} (G : Mesh s)

/-- One electron's potential. -/
def Vt (s : ℕ) (x : Space) : ℝ := -4 / ‖x‖ + Wt s x

theorem weight_pot (hs : Signs s) {k : ℕ} (hk : k < 2) (c : Space) :
    Weight fun x : Space => pot s k (bh_w0 s + bh_w1 s * ‖x‖ ^ 2) ‖x - c‖ := by
  refine Weight.sum _ fun i hi => Slow.weight (Slow.const_mul ?_ _)
  --> i : ℕ;  hi : i ∈ range 4  ⊢ Slow fun x => bh_soft (bh_w0 s + bh_w1 s * ‖x‖ ^ 2 + bh_v s k i) ‖x - c‖
  have hv := hs.v k hk i (mem_range.1 hi)
  --> hv : 0 < bh_v s k i
  have w0 := hs.w0
  --> w0 : 0 < bh_w0 s
  have w1 := hs.w1
  --> w1 : 0 ≤ bh_w1 s
  have pos (x : Space) : 0 < bh_w0 s + bh_w1 s * ‖x‖ ^ 2 + bh_v s k i := by positivity
  have e : (fun x : Space => bh_soft (bh_w0 s + bh_w1 s * ‖x‖ ^ 2 + bh_v s k i) ‖x - c‖) =
      fun x => softCoulomb (1 / √(bh_w0 s + bh_w1 s * ‖x‖ ^ 2 + bh_v s k i)) ‖x - c‖ := by
    ext x; /-> x : Space  ⊢ bh_soft (bh_w0 s + bh_w1 s * ‖x‖ ^ 2 + bh_v s k i) ‖x - c‖ = softCoulomb (1 / √(bh_w0 s + bh_w1 s * ‖x‖ ^ 2 + bh_v s k i)) ‖x - c‖ -/ exact soft_eq (pos x)
  rw [e]
  --> ⊢ Slow fun x => softCoulomb (1 / √(bh_w0 s + bh_w1 s * ‖x‖ ^ 2 + bh_v s k i)) ‖x - c‖
  refine .of_bounded (measurable_softCoulomb (by fun_prop) (by fun_prop)) (2 * (1 / √(bh_v s k i)) / √π) fun x => ?_
  --> x : Space
  --> ⊢ |softCoulomb (1 / √(bh_w0 s + bh_w1 s * ‖x‖ ^ 2 + bh_v s k i)) ‖x - c‖| ≤ 2 * (1 / √(bh_v s k i)) / √π
  refine (abs_softCoulomb_le (by positivity) _).trans ?_
  --> ⊢ 2 * (1 / √(bh_w0 s + bh_w1 s * ‖x‖ ^ 2 + bh_v s k i)) / √π ≤ 2 * (1 / √(bh_v s k i)) / √π
  have : bh_v s k i ≤ bh_w0 s + bh_w1 s * ‖x‖ ^ 2 + bh_v s k i := by
    have : 0 ≤ bh_w1 s * ‖x‖ ^ 2 := by positivity
    linarith
  gcongr

theorem weight_Wt (hs : Signs s) : Weight (Wt s) := by
  have h0 := weight_pot hs (k := 0) (by norm_num) 0
  --> h0 : Weight fun x => pot s 0 (bh_w0 s + bh_w1 s * ‖x‖ ^ 2) ‖x - 0‖
  have h1 := weight_pot hs (k := 1) (by norm_num) PA
  --> h1 : Weight fun x => pot s 1 (bh_w0 s + bh_w1 s * ‖x‖ ^ 2) ‖x - PA‖
  have h2 := weight_pot hs (k := 1) (by norm_num) PB
  --> h2 : Weight fun x => pot s 1 (bh_w0 s + bh_w1 s * ‖x‖ ^ 2) ‖x - PB‖
  simp only [sub_zero] at h0
  --> h0 : Weight fun x => pot s 0 (bh_w0 s + bh_w1 s * ‖x‖ ^ 2) ‖x‖
  have w0 := hs.w0
  --> w0 : 0 < bh_w0 s
  have w1 := hs.w1
  --> w1 : 0 ≤ bh_w1 s
  have h3 : Weight fun x : Space => 1 / √(2 * π * (bh_w0 s + bh_w1 s * ‖x‖ ^ 2)) := by
    refine Slow.weight (.of_bounded (by fun_prop) (1 / √(2 * π * bh_w0 s)) fun x => ?_)
    --> x : Space  ⊢ |1 / √(2 * π * (bh_w0 s + bh_w1 s * ‖x‖ ^ 2))| ≤ 1 / √(2 * π * bh_w0 s)
    rw [abs_of_nonneg (by positivity)]
    --> ⊢ 1 / √(2 * π * (bh_w0 s + bh_w1 s * ‖x‖ ^ 2)) ≤ 1 / √(2 * π * bh_w0 s)
    have : bh_w0 s ≤ bh_w0 s + bh_w1 s * ‖x‖ ^ 2 := by
      have : 0 ≤ bh_w1 s * ‖x‖ ^ 2 := by positivity
      linarith
    gcongr
  have h4 : Weight fun x : Space => -bh_h s / ‖x - PA‖ - bh_h s / ‖x - PB‖ := by fun_prop
  exact h4.add (((h0.add h1).add h2).sub h3)

theorem weight_Vt (hs : Signs s) : Weight (Vt s) := by
  have : Weight fun x : Space => -4 / ‖x‖ := by fun_prop
  exact this.add (weight_Wt hs)

include G

theorem onebody {u : Space → ℝ} (hu : Test u) :
    bh_e s * ∫ x, u x ^ 2 ≤ form₁ (Vt s) u u + bh_M s * (∫ x, holder s x * u x) ^ 2 := by
  have S := G.toSigns
  --> S : Signs s
  have k := kin (al := bh_al s) (fun k => weak_Ft S k) (weight_Gt S) (fun x => le_rfl) hu
  --> k : (∫ (x : Space), left (bh_al s) (Gt s) x * u x ^ 2) - 384 / π * (∫ (x : Space), rexp (-4 * ‖x‖) * (inn (bh_al s) x * u x)) ^ 2 ≤ form₁ (fun x => -4 / ‖x‖) u u
  have hd := hold G.toGood hu
  --> hd : 384 / π * (∫ (x : Space), tailf s x * u x) ^ 2 ≤ (∫ (x : Space), Tf s ‖x‖ * u x ^ 2) + bh_M s * (∫ (x : Space), holder s x * u x) ^ 2
  have e0 : ∫ x, exp (-4 * ‖x‖) * (inn (bh_al s) x * u x) = ∫ x, tailf s x * u x := by
    congr 1 with x; rw [tailf]; /-> x : Space  ⊢ rexp (-4 * ‖x‖) * (inn (bh_al s) x * u x) = rexp (-4 * ‖x‖) * inn (bh_al s) x * u x -/ ring
  rw [e0] at k
  --> k : … - 384 / π * (∫ (x : Space), tailf s x * u x) ^ 2 ≤ form₁ (fun x => -4 / ‖x‖) u u
  have wV : Weight fun x : Space => -4 / ‖x‖ := by fun_prop
  have u2 := hu.rapid.pow 2
  --> u2 : Rapid fun x => u x ^ 2
  have f1 := form₁_self (weight_Vt S) hu.trial
  --> f1 : form₁ (Vt s) u u = (∫ (x : Space), gradSq u x) / 2 + ∫ (x : Space), Vt s x * u x ^ 2
  have f2 := form₁_self wV hu.trial
  --> f2 : form₁ (fun x => -4 / ‖x‖) u u = (∫ (x : Space), gradSq u x) / 2 + ∫ (x : Space), -4 / ‖x‖ * u x ^ 2
  have i1 : Integrable fun x => -4 / ‖x‖ * u x ^ 2 := (wV.mul_rapid u2).integrable
  have i2 : Integrable fun x => Wt s x * u x ^ 2 := ((weight_Wt S).mul_rapid u2).integrable
  have f3 : ∫ x, Vt s x * u x ^ 2 = (∫ x, -4 / ‖x‖ * u x ^ 2) + ∫ x, Wt s x * u x ^ 2 := by
    rw [← integral_add i1 i2]; congr 1 with x; rw [Vt]; /-> x : Space  ⊢ (-4 / ‖x‖ + Wt s x) * u x ^ 2 = -4 / ‖x‖ * u x ^ 2 + Wt s x * u x ^ 2 -/ ring
  have hI := temp_inn (bh_al s)
  --> hI : Tempered (inn (bh_al s))
  have hO := temp_out (bh_al s)
  --> hO : Tempered (out (bh_al s))
  have wG := weight_Gt S
  --> wG : Weight (Gt s)
  have wL : Weight (left (bh_al s) (Gt s)) := by
    have : left (bh_al s) (Gt s) = fun x => -2 * inn (bh_al s) x ^ 2 + (-4 / ‖x‖ + Gt s x / 2) * out (bh_al s) x ^ 2 -
        2 * bh_al s ^ 2 * ‖x‖ ^ 2 * (inn (bh_al s) x ^ 2 * inn (bh_al s) x ^ 2) := by
      ext x; rw [left, inn_sq]; have := pos1 (bh_al s) x; field_simp; /-> x : Space;  this : 0 < 1 + sT (bh_al s) x ^ 2  ⊢ (1 + sT (bh_al s) x ^ 2) * (-2 ^ 2 + (1 + sT (bh_al s) x ^ 2) * (-(2 * 4 / ‖x‖) + Gt s x) * out (bh_al s) x ^ 2) - 4 * ‖x‖ ^ 2 * bh_al s ^ 2 = (1 + sT (bh_al s) x ^ 2) * (-2 ^ 2 + (1 + sT (bh_al s) x ^ 2) * (-(2 * 4 / ‖x‖) + Gt s x) * out (bh_al s) x ^ 2) - 2 ^ 2 * ‖x‖ ^ 2 * bh_al s ^ 2 -/ ring
    rw [this]
    --> ⊢ Weight fun x => -2 * inn (bh_al s) x ^ 2 + (-4 / ‖x‖ + Gt s x / 2) * out (bh_al s) x ^ 2 - 2 * bh_al s ^ 2 * ‖x‖ ^ 2 * (inn (bh_al s) x ^ 2 * inn (bh_al s) x ^ 2)
    have w1 : Weight fun x => (-4 / ‖x‖ + Gt s x / 2) := wV.add (wG.div_const 2)
    have w2 : Weight fun x => (-4 / ‖x‖ + Gt s x / 2) * out (bh_al s) x ^ 2 := w1.mul_slow (hO.slow.pow 2)
    have w3 : Weight fun x => -2 * inn (bh_al s) x ^ 2 := ((hI.slow.pow 2).const_mul _).weight
    have w4 : Weight fun x : Space => 2 * bh_al s ^ 2 * ‖x‖ ^ 2 * (inn (bh_al s) x ^ 2 * inn (bh_al s) x ^ 2) := by fun_prop
    exact (w3.add w2).sub w4
  have i3 : Integrable fun x => left (bh_al s) (Gt s) x * u x ^ 2 := (wL.mul_rapid u2).integrable
  have i4 : Integrable fun x => Tf s ‖x‖ * u x ^ 2 := (u2.slow_mul (slow_Tf G.toGood)).integrable
  have main : bh_e s * (∫ x, u x ^ 2) + ∫ x, Tf s ‖x‖ * u x ^ 2 ≤
      (∫ x, left (bh_al s) (Gt s) x * u x ^ 2) + ∫ x, Wt s x * u x ^ 2 := by
    rw [← integral_const_mul, ← integral_add (u2.integrable.const_mul _) i4, ← integral_add i3 i2]
    --> ⊢ ∫ (a : Space), bh_e s * u a ^ 2 + Tf s ‖a‖ * u a ^ 2 ≤ ∫ (a : Space), left (bh_al s) (Gt s) a * u a ^ 2 + Wt s a * u a ^ 2
    refine integral_mono_ae ((u2.integrable.const_mul _).add i4) (i3.add i2) ?_
    --> ⊢ (fun a => …) ≤ᵐ[volume] fun a => …
    filter_upwards [volume.ae_ne (0 : Space), volume.ae_ne PA, volume.ae_ne PB] with x h0 hA hB
    --> x : Space;  h0 : x ≠ 0;  hA : x ≠ PA;  hB : x ≠ PB
    --> ⊢ bh_e s * u x ^ 2 + Tf s ‖x‖ * u x ^ 2 ≤ left (bh_al s) (Gt s) x * u x ^ 2 + Wt s x * u x ^ 2
    have := mul_le_mul_of_nonneg_right (point G h0 hA hB) (sq_nonneg (u x))
    --> this : (bh_e s + Tf s ‖x‖) * u x ^ 2 ≤ (left (bh_al s) (Gt s) x + Wt s x) * u x ^ 2
    linarith
  rw [f1, f3]
  --> ⊢ bh_e s * ∫ (x : Space), u x ^ 2 ≤ (∫ (x : Space), gradSq u x) / 2 + ((∫ (x : Space), -4 / ‖x‖ * u x ^ 2) + ∫ (x : Space), Wt s x * u x ^ 2) + …
  rw [f2] at k
  --> k : … ≤ (∫ (x : Space), gradSq u x) / 2 + ∫ (x : Space), -4 / ‖x‖ * u x ^ 2
  linarith

/-- The reference charges. -/
def site : Finset (Fin 3 × ℕ) := univ ×ˢ range 4

theorem self_eq : (∑ a ∈ site, ∑ b ∈ site, bh_q s (typ a.1) a.2 * softCoulomb (1 / √(bh_v s (typ a.1) a.2 + bh_v s (typ b.1) b.2))
    ‖ctr a.1 - ctr b.1‖ * bh_q s (typ b.1) b.2) / 2 = bh_self s := by
  have S := G.toSigns
  --> S : Signs s
  have nz {x : Space} {d : ℝ} (hd : 0 ≤ d) (h : ‖x‖ ^ 2 = d ^ 2) : ‖x‖ = d := (pow_left_inj₀ (norm_nonneg _) hd two_ne_zero).1 h
  have a1 := nz (by norm_num) dA
  --> a1 : ‖0 - PA‖ = 2.507
  have a2 := nz (by norm_num) dB
  --> a2 : ‖0 - PB‖ = 2.507
  have a3 := nz (by norm_num) dAB
  --> a3 : ‖PA - PB‖ = 5.014
  have b1 : ‖PA - 0‖ = 2.507 := by rw [norm_sub_rev]; /-> ⊢ ‖0 - PA‖ = 2.507 -/ exact a1
  have b2 : ‖PB - 0‖ = 2.507 := by rw [norm_sub_rev]; /-> ⊢ ‖0 - PB‖ = 2.507 -/ exact a2
  have b3 : ‖PB - PA‖ = 5.014 := by rw [norm_sub_rev]; /-> ⊢ ‖PA - PB‖ = 5.014 -/ exact a3
  have e (c d : Fin 3) : ∑ i ∈ range 4, ∑ j ∈ range 4, bh_q s (typ c) i *
      softCoulomb (1 / √(bh_v s (typ c) i + bh_v s (typ d) j)) ‖ctr c - ctr d‖ * bh_q s (typ d) j =
      bh_pair s (typ c) (typ d) ‖ctr c - ctr d‖ := by
    refine sum_congr rfl fun i hi => sum_congr rfl fun j hj => ?_
    --> i : ℕ;  hi : i ∈ range 4;  j : ℕ;  hj : j ∈ range 4
    --> ⊢ … = bh_q s (typ c) i * bh_soft (bh_v s (typ c) i + bh_v s (typ d) j) ‖ctr c - ctr d‖ * bh_q s (typ d) j
    have := S.v _ (typ_lt c) i (mem_range.1 hi)
    --> this : 0 < bh_v s (typ c) i
    have := S.v _ (typ_lt d) j (mem_range.1 hj)
    --> this : 0 < bh_v s (typ d) j
    rw [soft_eq (by linarith)]
  have comm (d : ℝ) : bh_pair s 1 0 d = bh_pair s 0 1 d := by
    unfold bh_pair
    --> ⊢ ∑ i ∈ range 4, ∑ j ∈ range 4, bh_q s 1 i * bh_soft (bh_v s 1 i + bh_v s 0 j) d * bh_q s 0 j = ∑ i ∈ range 4, ∑ j ∈ range 4, bh_q s 0 i * bh_soft (bh_v s 0 i + bh_v s 1 j) d * bh_q s 1 j
    rw [sum_comm]
    --> ⊢ ∑ y ∈ range 4, ∑ x ∈ range 4, bh_q s 1 x * bh_soft (bh_v s 1 x + bh_v s 0 y) d * bh_q s 0 y = …
    refine sum_congr rfl fun i _ => sum_congr rfl fun j _ => ?_
    --> i : ℕ;  x✝¹ : i ∈ range 4;  j : ℕ;  x✝ : j ∈ range 4
    --> ⊢ bh_q s 1 j * bh_soft (bh_v s 1 j + bh_v s 0 i) d * bh_q s 0 i = …
    rw [add_comm (bh_v s 1 j)]; /-> ⊢ bh_q s 1 j * bh_soft (bh_v s 0 i + bh_v s 1 j) d * bh_q s 0 i = … -/ ring
  have big : ∑ a ∈ site, ∑ b ∈ site, bh_q s (typ a.1) a.2 * softCoulomb (1 / √(bh_v s (typ a.1) a.2 + bh_v s (typ b.1) b.2))
      ‖ctr a.1 - ctr b.1‖ * bh_q s (typ b.1) b.2 = ∑ c, ∑ d, bh_pair s (typ c) (typ d) ‖ctr c - ctr d‖ := by
    simp only [← e, site, sum_product]
    --> ⊢ ∑ x, ∑ x_1 ∈ range 4, ∑ x_2, ∑ x_3 ∈ range 4, bh_q s (typ x) x_1 * softCoulomb (1 / √(bh_v s (typ x) x_1 + bh_v s (typ x_2) x_3)) ‖ctr x - ctr x_2‖ * bh_q s (typ x_2) x_3 = ∑ x, ∑ x_1, ∑ i ∈ range 4, ∑ j ∈ range 4, bh_q s (typ x) i * softCoulomb (1 / √(bh_v s (typ x) i + bh_v s (typ x_1) j)) ‖ctr x - ctr x_1‖ * bh_q s (typ x_1) j
    exact sum_congr rfl fun c _ => sum_comm
  rw [big, bh_self]
  --> ⊢ (∑ c, ∑ d, bh_pair s (typ c) (typ d) ‖ctr c - ctr d‖) / 2 = (bh_pair s 0 0 0 + 2 * bh_pair s 1 1 0 + 4 * bh_pair s 0 1 2.507 + 2 * bh_pair s 1 1 5.014) / 2
  simp only [Fin.sum_univ_three, typ, ctr, Matrix.cons_val_zero, Matrix.cons_val_one, Matrix.cons_val, sub_self, norm_zero,
    a1, a2, a3, b1, b2, b3, comm]
  --> ⊢ (bh_pair s 0 0 0 + bh_pair s 0 1 2.507 + bh_pair s 0 1 2.507 + (bh_pair s 0 1 2.507 + bh_pair s 1 1 0 + bh_pair s 1 1 5.014) + (bh_pair s 0 1 2.507 + bh_pair s 1 1 5.014 + bh_pair s 1 1 0)) / 2 = …
  ring

/-- The lower bound. -/
theorem lower {N up : ℕ} (hup : up ≤ N) {nuclei : List (ℝ × Space)}
    (hn : ∀ y : Space, (nuclei.map fun n => n.1 / ‖y - n.2‖).sum = 4 / ‖y‖ + bh_h s / ‖y - PA‖ + bh_h s / ‖y - PB‖) :
    N * bh_e s - 2 * bh_cost s - bh_self s + nuclearRepulsion nuclei ≤ (molecule N up nuclei).groundEnergy := by
  have S := G.toSigns
  --> S : Signs s
  rw [(regular_molecule N up nuclei).le_groundEnergy_iff]
  --> ⊢ AtLeast (molecule N up nuclei) (↑N * bh_e s - 2 * bh_cost s - bh_self s + nuclearRepulsion nuclei)
  intro ψ hψ hP
  --> ψ : (Fin N → Space) → ℝ;  hψ : Test ψ;  hP : (molecule N up nuclei).Allowed ψ
  --> ⊢ … * ∫ (x : Fin N → Space), ψ x ^ 2 ≤ (molecule N up nuclei).energy ψ
  have hP' : Pauli up ψ := hP
  have ψ2 := hψ.rapid.pow 2
  --> ψ2 : Rapid fun x => ψ x ^ 2
  have n0 : 0 ≤ ∫ x, ψ x ^ 2 := integral_nonneg fun x => sq_nonneg _
  have fill (σ : ℕ) : (spinCount N up σ * bh_e s - bh_cost s) * ∫ x, ψ x ^ 2 ≤
      ∑ i with spin up i = σ, ((∫ x, gradSqOf i ψ x) / 2 + ∫ x, Vt s (x i) * ψ x ^ 2) := by
    have := filling_squares (t := {()}) (w := fun _ => bh_M s) (f := fun _ => holder s) (e := bh_e s) σ hup hP' hψ
      (weight_Vt S) (fun _ _ => rapid_holder G.toGood) (fun _ _ => G.M.le) fun u hu => by
        --> u : Space → ℝ;  hu : Test u
        --> ⊢ bh_e s * ∫ (y : Space), u y ^ 2 ≤ form₁ (Vt s) u u + ∑ a ∈ {()}, bh_M s * (∫ (y : Space), holder s y * u y) ^ 2
        simpa using onebody G hu
    --> this : (↑(spinCount N up σ) * bh_e s - ∑ a ∈ {()}, bh_M s * ∫ (y : Space), holder s y ^ 2) * ∫ (x : Config N), ψ x ^ 2 ≤ ∑ i with spin up i = σ, ((∫ (x : Config N), gradSqOf i ψ x) / 2 + ∫ (x : Config N), Vt s (x i) * ψ x ^ 2)
    refine le_trans ?_ this
    --> ⊢ … ≤ (↑(spinCount N up σ) * bh_e s - ∑ a ∈ {()}, bh_M s * ∫ (y : Space), holder s y ^ 2) * ∫ (x : Config N), ψ x ^ 2
    refine mul_le_mul_of_nonneg_right ?_ n0
    --> ⊢ ↑(spinCount N up σ) * bh_e s - bh_cost s ≤ ↑(spinCount N up σ) * bh_e s - …
    have := holder_sq G.toGood
    --> this : bh_M s * ∫ (x : Space), holder s x ^ 2 ≤ bh_cost s
    simp only [sum_singleton]
    --> ⊢ … ≤ ↑(spinCount N up σ) * bh_e s - …
    linarith
  have two := add_spins (fill 0) (fill 1)
  --> two : ((↑(spinCount N up 0) * bh_e s - bh_cost s) * ∫ (x : Fin N → Space), ψ x ^ 2) + (↑(spinCount N up 1) * bh_e s - bh_cost s) * ∫ (x : Fin N → Space), ψ x ^ 2 ≤ ∑ i, ((∫ (x : Config N), gradSqOf i ψ x) / 2 + ∫ (x : Fin N → Space), Vt s (x i) * ψ x ^ 2)
  have count : ((spinCount N up 0 : ℕ) : ℝ) + (spinCount N up 1 : ℕ) = N := by
    simp only [spinCount, if_true, one_ne_zero, if_false]
    --> ⊢ ↑up + ↑(N - up) = ↑N
    rw [← Nat.cast_add]; congr 1; /-> ⊢ up + (N - up) = N -/ omega
  have wp := (regular_molecule N up nuclei).weight
  --> wp : Weight (molecule N up nuclei).potential
  rw [energy_eq wp hψ.trial]
  --> ⊢ … ≤ ∑ i, (∫ (x : Config N), gradSqOf i ψ x) / (2 * (molecule N up nuclei).mass i) + ∫ (x : Fin N → Space), (molecule N up nuclei).potential x * ψ x ^ 2
  have wi (i : Fin N) : Weight fun x : Config N => Vt s (x i) := by
    have := weight_Vt S
    --> this : Weight (Vt s)
    fun_prop
  have iV (i : Fin N) : Integrable fun x : Config N => Vt s (x i) * ψ x ^ 2 := ((wi i).mul_rapid ψ2).integrable
  have point : ∀ᵐ x : Config N, (∑ i, Vt s (x i) - bh_self s + nuclearRepulsion nuclei) ≤ (molecule N up nuclei).potential x := by
    filter_upwards [ae_distinct (N := N)] with x hx
    --> x : Config N;  hx : ∀ (i j : Fin N), i ≠ j → x i ≠ x j
    have w0 := S.w0
    --> w0 : 0 < bh_w0 s
    have w1 := S.w1
    --> w1 : 0 ≤ bh_w1 s
    have ons := onsager_clouds x (w := fun i => bh_w0 s + bh_w1 s * ‖x i‖ ^ 2) (fun i => by positivity) site
      (fun a => bh_q s (typ a.1) a.2) (fun a => ctr a.1) (v := fun a => bh_v s (typ a.1) a.2) fun a ha =>
        S.v _ (typ_lt _) _ (by simpa [site] using ha)
    rw [self_eq G] at ons
    --> ons : ∑ i, (∑ a ∈ site, bh_q s (typ a.1) a.2 * softCoulomb (1 / √(bh_w0 s + bh_w1 s * ‖x i‖ ^ 2 + bh_v s (typ a.1) a.2)) ‖x i - ctr a.1‖ - 1 / √(2 * π * (bh_w0 s + bh_w1 s * ‖x i‖ ^ 2))) - bh_self s ≤ ∑ i, ∑ j < i, softCoulomb (1 / √(bh_w0 s + bh_w1 s * ‖x i‖ ^ 2 + (bh_w0 s + bh_w1 s * ‖x j‖ ^ 2))) ‖x i - x j‖
    have ups : ∑ i, ∑ j ∈ .Iio i, softCoulomb (1 / √(bh_w0 s + bh_w1 s * ‖x i‖ ^ 2 + (bh_w0 s + bh_w1 s * ‖x j‖ ^ 2))) ‖x i - x j‖ ≤
        ∑ i, ∑ j ∈ Iio i, 1 / ‖x i - x j‖ := by
      refine sum_le_sum fun i _ => sum_le_sum fun j hj => softCoulomb_le _ ?_
      --> i : Fin N;  x✝ : i ∈ univ;  j : Fin N;  hj : j ∈ Iio i  ⊢ 0 < ‖x i - x j‖
      exact norm_sub_pos_iff.2 (hx i j (ne_of_gt (mem_Iio.1 hj)))
    have V (i : Fin N) : Vt s (x i) = (∑ a ∈ site, bh_q s (typ a.1) a.2 *
        softCoulomb (1 / √(bh_w0 s + bh_w1 s * ‖x i‖ ^ 2 + bh_v s (typ a.1) a.2)) ‖x i - ctr a.1‖ -
        1 / √(2 * π * (bh_w0 s + bh_w1 s * ‖x i‖ ^ 2))) - (nuclei.map fun n => n.1 / ‖x i - n.2‖).sum := by
      have e (c : Fin 3) : ∑ k ∈ range 4, bh_q s (typ c) k *
          softCoulomb (1 / √(bh_w0 s + bh_w1 s * ‖x i‖ ^ 2 + bh_v s (typ c) k)) ‖x i - ctr c‖ =
          pot s (typ c) (bh_w0 s + bh_w1 s * ‖x i‖ ^ 2) ‖x i - ctr c‖ := by
        refine sum_congr rfl fun k hk => ?_
        --> k : ℕ;  hk : k ∈ range 4
        --> ⊢ … = bh_q s (typ c) k * bh_soft (bh_w0 s + bh_w1 s * ‖x i‖ ^ 2 + bh_v s (typ c) k) ‖x i - ctr c‖
        have := S.v _ (typ_lt c) k (mem_range.1 hk)
        --> this : 0 < bh_v s (typ c) k
        rw [soft_eq (by positivity)]
      have e' : ∑ a ∈ site, bh_q s (typ a.1) a.2 *
          softCoulomb (1 / √(bh_w0 s + bh_w1 s * ‖x i‖ ^ 2 + bh_v s (typ a.1) a.2)) ‖x i - ctr a.1‖ =
          ∑ c, pot s (typ c) (bh_w0 s + bh_w1 s * ‖x i‖ ^ 2) ‖x i - ctr c‖ := by
        rw [site, sum_product]
        --> ⊢ ∑ x_1, ∑ y ∈ range 4, bh_q s (typ (x_1, y).1) (x_1, y).2 * softCoulomb (1 / √(bh_w0 s + bh_w1 s * ‖x i‖ ^ 2 + bh_v s (typ (x_1, y).1) (x_1, y).2)) ‖x i - ctr (x_1, y).1‖ = …
        exact sum_congr rfl fun c _ => e c
      rw [hn, e']
      --> ⊢ Vt s (x i) = ∑ c, pot s (typ c) (bh_w0 s + bh_w1 s * ‖x i‖ ^ 2) ‖x i - ctr c‖ - … - (4 / ‖x i‖ + bh_h s / ‖x i - PA‖ + bh_h s / ‖x i - PB‖)
      simp only [Fin.sum_univ_three, typ, ctr, Matrix.cons_val_zero, Matrix.cons_val_one, Matrix.cons_val, sub_zero]
      --> ⊢ Vt s (x i) = pot s 0 (bh_w0 s + bh_w1 s * ‖x i‖ ^ 2) ‖x i‖ + pot s 1 (bh_w0 s + bh_w1 s * ‖x i‖ ^ 2) ‖x i - PA‖ + pot s 1 (bh_w0 s + bh_w1 s * ‖x i‖ ^ 2) ‖x i - PB‖ - … - …
      rw [Vt, Wt]
      --> ⊢ -4 / ‖x i‖ + (-bh_h s / ‖x i - PA‖ - bh_h s / ‖x i - PB‖ + (… - …)) = pot s 0 (bh_w0 s + bh_w1 s * ‖x i‖ ^ 2) ‖x i‖ + pot s 1 (bh_w0 s + bh_w1 s * ‖x i‖ ^ 2) ‖x i - PA‖ + pot s 1 (bh_w0 s + bh_w1 s * ‖x i‖ ^ 2) ‖x i - PB‖ - 1 / √(2 * π * (bh_w0 s + bh_w1 s * ‖x i‖ ^ 2)) - …
      ring
    have : (molecule N up nuclei).potential x = ∑ i, ∑ j ∈ Iio i, 1 / ‖x i - x j‖ -
        ∑ i, (nuclei.map fun n => n.1 / ‖x i - n.2‖).sum + nuclearRepulsion nuclei := by
      simp only [molecule, coulomb, sum_sub_distrib]
    rw [this]
    --> ⊢ … ≤ ∑ i, ∑ j < i, 1 / ‖x i - x j‖ - ∑ i, (List.map (fun n => n.1 / ‖x i - n.2‖) nuclei).sum + nuclearRepulsion nuclei
    simp only [V, sum_sub_distrib] at ons ⊢
    --> ons : ∑ x_1, ∑ a ∈ site, bh_q s (typ a.1) a.2 * softCoulomb (1 / √(bh_w0 s + bh_w1 s * ‖x x_1‖ ^ 2 + bh_v s (typ a.1) a.2)) ‖x x_1 - ctr a.1‖ - ∑ x_1, 1 / √(2 * π * (bh_w0 s + bh_w1 s * ‖x x_1‖ ^ 2)) - bh_self s ≤ …
    --> ⊢ ∑ x_1, ∑ a ∈ site, bh_q s (typ a.1) a.2 * softCoulomb (1 / √(bh_w0 s + bh_w1 s * ‖x x_1‖ ^ 2 + bh_v s (typ a.1) a.2)) ‖x x_1 - ctr a.1‖ - ∑ x_1, 1 / √(2 * π * (bh_w0 s + bh_w1 s * ‖x x_1‖ ^ 2)) - ∑ x_1, (List.map (fun n => n.1 / ‖x x_1 - n.2‖) nuclei).sum - bh_self s + nuclearRepulsion nuclei ≤ ∑ i, ∑ j < i, 1 / ‖x i - x j‖ - ∑ x_1, (List.map (fun n => n.1 / ‖x x_1 - n.2‖) nuclei).sum + nuclearRepulsion nuclei
    linarith
  have intg : (∑ i, ∫ x, Vt s (x i) * ψ x ^ 2) + (nuclearRepulsion nuclei - bh_self s) * ∫ x, ψ x ^ 2 ≤
      ∫ x, (molecule N up nuclei).potential x * ψ x ^ 2 := by
    rw [← integral_finsetSum _ fun i _ => iV i, ← integral_const_mul,
      ← integral_add (integrable_finsetSum _ fun i _ => iV i) (ψ2.integrable.const_mul _)]
    --> ⊢ ∫ (a : Config N), ∑ i, Vt s (a i) * ψ a ^ 2 + … * ψ a ^ 2 ≤ …
    refine integral_mono_ae ((integrable_finsetSum _ fun i _ => iV i).add (ψ2.integrable.const_mul _))
      (wp.mul_rapid ψ2).integrable ?_
    --> ⊢ (fun a => …) ≤ᵐ[volume] fun x => …
    filter_upwards [point] with x hx
    --> x : Config N
    --> hx : ∑ i, Vt s (x i) - bh_self s + nuclearRepulsion nuclei ≤ (molecule N up nuclei).potential x
    --> ⊢ ∑ i, Vt s (x i) * ψ x ^ 2 + … * ψ x ^ 2 ≤ …
    have := mul_le_mul_of_nonneg_right hx (sq_nonneg (ψ x))
    --> this : (∑ i, Vt s (x i) - bh_self s + nuclearRepulsion nuclei) * ψ x ^ 2 ≤ (molecule N up nuclei).potential x * ψ x ^ 2
    rw [← sum_mul]
    --> ⊢ (∑ i, Vt s (x i)) * ψ x ^ 2 + … ≤ …
    linarith
  have m1 (i : Fin N) : (molecule N up nuclei).mass i = 1 := rfl
  simp only [m1, mul_one]
  --> ⊢ … ≤ ∑ x, (∫ (x_1 : Config N), gradSqOf x ψ x_1) / 2 + …
  rw [sum_add_distrib] at two
  --> two : … ≤ ∑ x, (∫ (x_1 : Config N), gradSqOf x ψ x_1) / 2 + ∑ x, ∫ (x_1 : Fin N → Space), Vt s (x_1 x) * ψ x_1 ^ 2
  have : (N * bh_e s - 2 * bh_cost s) * (∫ x, ψ x ^ 2) = (spinCount N up 0 * bh_e s - bh_cost s) * (∫ x, ψ x ^ 2) +
      (spinCount N up 1 * bh_e s - bh_cost s) * ∫ x, ψ x ^ 2 := by rw [← count]; /-> ⊢ ((↑(spinCount N up 0) + ↑(spinCount N up 1)) * bh_e s - 2 * bh_cost s) * ∫ (x : Fin N → Space), ψ x ^ 2 = … -/ ring
  linarith

end BH
end
end

-- Module Upper
def Upper.Facts : Prop :=
  (∀ «u» : ℕ, «u» < (2 : ℕ) → (((Numerics.«up_n» «u») ≤ (64 : ℕ)) ∧ ((Numerics.«up_o» «u») ≤ (3 : ℕ)))) ∧
  (∀ «u» : ℕ, «u» < (2 : ℕ) → (∀ «p» : ℕ, «p» < (Numerics.«up_n» «u») → ((0 : ℝ) < (Numerics.«up_a» «u» «p»)))) ∧
  (∀ «u» : ℕ, «u» < (2 : ℕ) → (∀ «i» : ℕ, «i» < (Numerics.«up_o» «u») → ((0 : ℝ) < (Numerics.«up_W» «u» «i» «i»)))) ∧
  True
section
noncomputable section
namespace BH
open QM Numerics MeasureTheory Real Finset

def ax (z : ℝ) : Space := !₂[0, 0, z]
def orb (u p : ℕ) : Space → ℝ := gto (up_a u p) (ax (up_z u p)) ![0, 0, 0]

variable {a b c d x y z w : ℝ}

theorem boys_cast (x : ℝ) : boys 0 (0 ^ 2 + 0 ^ 2 + x ^ 2) = boys 0 (x ^ 2) := by norm_num

theorem o00 (a A b B : ℝ) : qm_overlap a A 0 b B 0 = exp (-(a * b / (a + b)) * (A - B) ^ 2) * √(π / (a + b)) := by
  simp [qm_overlap, qm_product, qm_expansion]

theorem o11 (a A b B : ℝ) : qm_overlap a A 1 b B 1 = exp (-(a * b / (a + b)) * (A - B) ^ 2) *
    (b * (B - A) / (a + b) * (a * (A - B) / (a + b)) + 1 / (2 * (a + b))) * √(π / (a + b)) := by
  simp [qm_overlap, qm_product, qm_expansion]

theorem sl00 (a A b B : ℝ) : qm_slopes a A 0 b B 0 = 4 * a * b * qm_overlap a A 1 b B 1 := by
  simp only [qm_slopes, Nat.cast_zero, zero_mul, zero_add, zero_sub]
  --> ⊢ -(2 * a * -(2 * b * qm_overlap a A 1 b B 1)) = 4 * a * b * qm_overlap a A 1 b B 1
  ring

theorem s_overlap (ha : 0 < a) (hb : 0 < b) :
    ∫ r, gto a (ax x) ![0, 0, 0] r * gto b (ax y) ![0, 0, 0] r = up_overlap a x b y := by
  rw [gto_overlap (by positivity)]
  --> ⊢ ∏ k, qm_overlap a ((ax x).ofLp k) (![0, 0, 0] k) b ((ax y).ofLp k) (![0, 0, 0] k) = up_overlap a x b y
  simp only [Fin.prod_univ_three, Matrix.cons_val_zero, Matrix.cons_val_one, Matrix.cons_val, o00, up_overlap, up_K]
  --> ⊢ rexp (-(a * b / (a + b)) * ((ax x).ofLp 0 - (ax y).ofLp 0) ^ 2) * √(π / (a + b)) * (rexp (-(a * b / (a + b)) * ((ax x).ofLp 1 - (ax y).ofLp 1) ^ 2) * √(π / (a + b))) * (rexp (-(a * b / (a + b)) * ((ax x).ofLp 2 - (ax y).ofLp 2) ^ 2) * √(π / (a + b))) = rexp (-(a * b / (a + b)) * (x - y) ^ 2) * √(π / (a + b)) ^ 3
  simp [ax]
  --> ⊢ √(π / (a + b)) * √(π / (a + b)) * (rexp (-(a * b / (a + b) * (x - y) ^ 2)) * √(π / (a + b))) = rexp (-(a * b / (a + b) * (x - y) ^ 2)) * √(π / (a + b)) ^ 3
  ring

theorem s_kinetic (ha : 0 < a) (hb : 0 < b) :
    ∑ k, ∫ r, pd (unit k) (gto a (ax x) ![0, 0, 0]) r * pd (unit k) (gto b (ax y) ![0, 0, 0]) r =
      2 * up_kinetic a x b y := by
  simp only [gto_slopes (show 0 < a + b by positivity)]
  --> ⊢ (∑ x_1, ∏ x_2, if x_2 = x_1 then qm_slopes a ((ax x).ofLp x_2) (![0, 0, 0] x_2) b ((ax y).ofLp x_2) (![0, 0, 0] x_2) else qm_overlap a ((ax x).ofLp x_2) (![0, 0, 0] x_2) b ((ax y).ofLp x_2) (![0, 0, 0] x_2)) = 2 * up_kinetic a x b y
  simp only [Fin.sum_univ_three, Fin.prod_univ_three, Matrix.cons_val_zero, Matrix.cons_val_one, Matrix.cons_val, sl00, o00, o11,
    up_kinetic, up_overlap, up_K]
  have : a + b ≠ 0 := by positivity
  simp [ax]
  field_simp
  --> ⊢ 4 * ((a + b) * (1 + 1) + (a * b * 2 * (x - y) * (y - x) + (a + b))) = 2 ^ 2 * ((a + b) * 3 - a * b * 2 * (x - y) ^ 2)
  ring

theorem s_nucleus (ha : 0 < a) (hb : 0 < b) :
    ∫ r, 1 / ‖r - ax c‖ * (gto a (ax x) ![0, 0, 0] r * gto b (ax y) ![0, 0, 0] r) = up_nucleus a x b y c := by
  rw [gto_coulomb (by positivity)]
  --> ⊢ (2 * π / (a + b) * hermiteSum a (ax x) ![0, 0, 0] b (ax y) ![0, 0, 0] fun t => hermiteCoulomb 0 (a + b) t (productCentre a (ax x) b (ax y) - ax c)) = up_nucleus a x b y c
  simp [hermiteSum, qm_product, qm_expansion, hermiteCoulomb_zero, productCentre, ax, up_nucleus, up_K]
  --> ⊢ 2 * π / (a + b) * (rexp (-(a * b / (a + b) * (x - y) ^ 2)) * boys 0 ((a + b) * ((a * x + b * y) / (a + b) - c) ^ 2)) = 2 * π / (a + b) * rexp (-(a * b / (a + b) * (x - y) ^ 2)) * boys 0 ((a + b) * ((a * x + b * y) / (a + b) - c) ^ 2)
  ring

theorem s_repulsion (ha : 0 < a) (hb : 0 < b) (hc : 0 < c) (hd : 0 < d) :
    ∫ r, ∫ t, gto a (ax x) ![0, 0, 0] r * gto b (ax y) ![0, 0, 0] r *
      (gto c (ax z) ![0, 0, 0] t * gto d (ax w) ![0, 0, 0] t) / ‖r - t‖ = up_repulsion a x b y c z d w := by
  rw [gto_repulsion (by positivity) (by positivity)]
  --> ⊢ (2 * π ^ 2 * √(π / (a + b + (c + d))) / ((a + b) * (c + d)) * hermiteSum a (ax x) ![0, 0, 0] b (ax y) ![0, 0, 0] fun t => hermiteSum c (ax z) ![0, 0, 0] d (ax w) ![0, 0, 0] fun s => (-1) ^ (s 0 + s 1 + s 2) * hermiteCoulomb 0 ((a + b) * (c + d) / (a + b + (c + d))) (t + s) (productCentre a (ax x) b (ax y) - productCentre c (ax z) d (ax w))) = up_repulsion a x b y c z d w
  simp [hermiteSum, qm_product, qm_expansion, hermiteCoulomb_zero, productCentre, ax, up_repulsion, up_K]
  ring

structure Basis (u : ℕ) : Prop where
  n : up_n u ≤ 64
  a : ∀ p < up_n u, 0 < up_a u p
  W : ∀ i < up_o u, 0 < up_W u i i

variable {u : ℕ} (B : Basis u)

def vn (u : ℕ) (y : Space) : ℝ := -(4 / ‖y - ax 0‖ + up_h u / ‖y - ax 2.507‖ + up_h u / ‖y - ax (-2.507)‖)

include B

theorem orb_trial {p : ℕ} (hp : p < up_n u) : Trial (orb u p) := by
  have := B.a p hp
  --> this : 0 < up_a u p
  unfold orb; /-> ⊢ Trial (gto (up_a u p) (ax (up_z u p)) ![0, 0, 0]) -/ fun_prop

theorem h_eq {p q : ℕ} (hp : p < up_n u) (hq : q < up_n u) : form₁ (vn u) (orb u p) (orb u q) = up_H u p q := by
  have a1 := B.a p hp
  --> a1 : 0 < up_a u p
  have a2 := B.a q hq
  --> a2 : 0 < up_a u q
  have t1 := orb_trial B hp
  --> t1 : Trial (orb u p)
  have t2 := orb_trial B hq
  --> t2 : Trial (orb u q)
  have w (c : ℝ) : Weight fun r : Space => 1 / ‖r - ax c‖ := by fun_prop
  have r12 : Rapid fun r => orb u p r * orb u q r := by
    have := t1.rapid; have := t2.rapid; /-> this✝ : Rapid (orb u p);  this : Rapid (orb u q) -/ fun_prop
  have wv : Weight (vn u) := by unfold vn; /-> ⊢ Weight fun y => -(4 / ‖y - ax 0‖ + up_h u / ‖y - ax 2.507‖ + up_h u / ‖y - ax (-2.507)‖) -/ fun_prop
  have i (c : ℝ) : Integrable fun r => 1 / ‖r - ax c‖ * (gto (up_a u p) (ax (up_z u p)) ![0, 0, 0] r *
    gto (up_a u q) (ax (up_z u q)) ![0, 0, 0] r) := ((w c).mul_rapid r12).integrable
  rw [form₁_eq wv t1 t2]
  --> ⊢ ∑ k, (∫ (x : Space), pd (unit k) (orb u p) x * pd (unit k) (orb u q) x) / 2 + ∫ (x : Space), vn u x * (orb u p x * orb u q x) = up_H u p q
  have e : ∫ r, vn u r * (orb u p r * orb u q r) = -4 * up_nucleus (up_a u p) (up_z u p) (up_a u q) (up_z u q) 0 -
      up_h u * up_nucleus (up_a u p) (up_z u p) (up_a u q) (up_z u q) 2.507 -
      up_h u * up_nucleus (up_a u p) (up_z u p) (up_a u q) (up_z u q) (-2.507) := by
    have j1 := integral_sub ((i 0).const_mul (-4)) ((i 2.507).const_mul (up_h u))
    have j2 := integral_sub (((i 0).const_mul (-4)).sub ((i 2.507).const_mul (up_h u))) ((i (-2.507)).const_mul (up_h u))
    simp only [Pi.sub_apply] at j1 j2
    rw [← s_nucleus a1 a2, ← s_nucleus a1 a2, ← s_nucleus a1 a2, ← integral_const_mul, ← integral_const_mul, ← integral_const_mul,
      ← j1, ← j2]
    --> ⊢ … = ∫ (a : Space), -4 * (1 / ‖a - ax 0‖ * (gto (up_a u p) (ax (up_z u p)) ![0, 0, 0] a * gto (up_a u q) (ax (up_z u q)) ![0, 0, 0] a)) - up_h u * (1 / ‖a - ax 2.507‖ * (gto (up_a u p) (ax (up_z u p)) ![0, 0, 0] a * gto (up_a u q) (ax (up_z u q)) ![0, 0, 0] a)) - up_h u * (1 / ‖a - ax (-2.507)‖ * (gto (up_a u p) (ax (up_z u p)) ![0, 0, 0] a * gto (up_a u q) (ax (up_z u q)) ![0, 0, 0] a))
    congr 1 with r
    --> r : Space
    --> ⊢ vn u r * (orb u p r * orb u q r) = -4 * (1 / ‖r - ax 0‖ * (gto (up_a u p) (ax (up_z u p)) ![0, 0, 0] r * gto (up_a u q) (ax (up_z u q)) ![0, 0, 0] r)) - up_h u * (1 / ‖r - ax 2.507‖ * (gto (up_a u p) (ax (up_z u p)) ![0, 0, 0] r * gto (up_a u q) (ax (up_z u q)) ![0, 0, 0] r)) - up_h u * (1 / ‖r - ax (-2.507)‖ * (gto (up_a u p) (ax (up_z u p)) ![0, 0, 0] r * gto (up_a u q) (ax (up_z u q)) ![0, 0, 0] r))
    simp only [vn, orb]
    --> ⊢ -(4 / ‖r - ax 0‖ + up_h u / ‖r - ax 2.507‖ + up_h u / ‖r - ax (-2.507)‖) * … = -4 * (1 / ‖r - ax 0‖ * …) - up_h u * (1 / ‖r - ax 2.507‖ * …) - up_h u * (1 / ‖r - ax (-2.507)‖ * (gto (up_a u p) (ax (up_z u p)) ![0, 0, 0] r * gto (up_a u q) (ax (up_z u q)) ![0, 0, 0] r))
    ring
  rw [e, up_H, if_pos ⟨hp, hq⟩]
  have k := s_kinetic (x := up_z u p) (y := up_z u q) a1 a2
  --> k : ∑ k, ∫ (r : Space), pd (unit k) (gto (up_a u p) (ax (up_z u p)) ![0, 0, 0]) r * pd (unit k) (gto (up_a u q) (ax (up_z u q)) ![0, 0, 0]) r = 2 * up_kinetic (up_a u p) (up_z u p) (up_a u q) (up_z u q)
  --> ⊢ (long)
  simp only [orb] at k ⊢
  first
    | rw [k]; ring
    | rw [← sum_div, k]; ring
    | (simp only [← sum_div]; rw [k]; ring)

/-- The Hartree-Fock bound. -/
theorem upper {nuclei : List (ℝ × Space)}
    (hn : ∀ y : Space, (nuclei.map fun n => n.1 / ‖y - n.2‖).sum = 4 / ‖y - ax 0‖ + up_h u / ‖y - ax 2.507‖ + up_h u / ‖y - ax (-2.507)‖) :
    (molecule (up_o u + up_o u) (up_o u) nuclei).groundEnergy ≤ nuclearRepulsion nuclei + up_E u := by
  have hb : ∀ p < up_n u, Trial (orb u p) := fun p hp => orb_trial B hp
  have ho : Orbitals (up_o u) (combine (up_n u) (orb u) (up_U u)) := by
    refine orbitals_of_gramSchmidt hb (up_S u) (up_C u) (up_W u) (fun p hp q hq => ?_) (fun j _ i _ => ?_) (fun i p => ?_) B.W
    --> p : ℕ;  hp : p < up_n u;  q : ℕ;  hq : q < up_n u
    --> ⊢ ∫ (y : Space), orb u p y * orb u q y = up_S u p q
    · rw [up_S, if_pos ⟨hp, hq⟩]; /-> ⊢ ∫ (y : Space), orb u p y * orb u q y = up_overlap (up_a u p) (up_z u p) (up_a u q) (up_z u q) -/ exact s_overlap (B.a p hp) (B.a q hq)
    --> j : ℕ;  x✝¹ : j < up_o u;  i : ℕ;  x✝ : i ≤ j
    --> ⊢ up_W u i j = ∑ p ∈ range (up_n u), up_C u j p * ∑ q ∈ range (up_n u), up_S u p q * up_C u i q - ∑ k ∈ range i, up_W u k j * up_W u k i / up_W u k k
    · rw [up_W]
    --> i p : ℕ
    --> ⊢ up_U u i p = (up_C u i p - ∑ k ∈ range i, up_W u k i / √(up_W u k k) * up_U u k p) / √(up_W u i i)
    · rw [up_U]
  have spec := occupy_spec (N := up_o u + up_o u) ho ho rfl
  --> spec : Trial (occupy (up_o u + up_o u) (up_o u) (combine (up_n u) (orb u) (up_U u)) (combine (up_n u) (orb u) (up_U u))) ∧ Pauli (up_o u) (occupy (up_o u + up_o u) (up_o u) (combine (up_n u) (orb u) (up_U u)) (combine (up_n u) (orb u) (up_U u))) ∧ ∫ (x : Config (up_o u + up_o u)), occupy (up_o u + up_o u) (up_o u) (combine (up_n u) (orb u) (up_U u)) (combine (up_n u) (orb u) (up_U u)) x ^ 2 = 1
  have ad := (smoothable_pauli (up_o u)).admits spec.1 spec.2.1
  --> ad : Admits (Pauli (up_o u)) (occupy (up_o u + up_o u) (up_o u) (combine (up_n u) (orb u) (up_U u)) (combine (up_n u) (orb u) (up_U u)))
  have E := elements_molecule (up_o u + up_o u) (up_o u) nuclei
  --> E : Elements (form (molecule (up_o u + up_o u) (up_o u) nuclei)) (nuclearRepulsion nuclei) (form₁ fun y => -(List.map (fun n => n.1 / ‖y - n.2‖) nuclei).sum) fun ρ σ => ∫ (y : Space) (z : Space), ρ y * σ z / ‖y - z‖
  have D := E.density hb ho ho rfl (P := up_P u) (Q := up_P u) (fun p q => by rw [up_P]) (fun p q => by rw [up_P])
  have v : (fun y : Space => -(nuclei.map fun n => n.1 / ‖y - n.2‖).sum) = vn u := by ext y; /-> y : Space  ⊢ -(List.map (fun n => n.1 / ‖y - n.2‖) nuclei).sum = vn u y -/ rw [hn, vn]
  refine (regular_molecule _ _ _).groundEnergy_le ad (by rw [spec.2.2]; exact one_pos) ?_
  --> ⊢ ….energy (occupy (up_o u + up_o u) (up_o u) (combine (up_n u) (orb u) (up_U u)) (combine (up_n u) (orb u) (up_U u))) ≤ (nuclearRepulsion nuclei + up_E u) * ∫ (x : Config (up_o u + up_o u)), occupy (up_o u + up_o u) (up_o u) (combine (up_n u) (orb u) (up_U u)) (combine (up_n u) (orb u) (up_U u)) x ^ 2
  rw [spec.2.2, mul_one, ← form_self, D, v, up_E, add_assoc]
  refine le_of_eq ?_
  congr 2
  --> ⊢ ∑ p ∈ range (up_n u), ∑ q ∈ range (up_n u), (up_P u p q + up_P u p q) * form₁ (vn u) (orb u p) (orb u q) = ∑ p ∈ range (up_n u), ∑ q ∈ range (up_n u), (up_P u p q + up_P u p q) * up_H u p q
  · exact sum_congr rfl fun p hp => sum_congr rfl fun q hq => by
      --> p : ℕ;  hp : p ∈ range (up_n u);  q : ℕ;  hq : q ∈ range (up_n u)
      --> ⊢ (up_P u p q + up_P u p q) * form₁ (vn u) (orb u p) (orb u q) = (up_P u p q + up_P u p q) * up_H u p q
      rw [h_eq B (mem_range.1 hp) (mem_range.1 hq)]
  · congr 1
    refine sum_congr rfl fun p hp => sum_congr rfl fun q hq => sum_congr rfl fun r hr => sum_congr rfl fun s hs => ?_
    --> p : ℕ;  hp : p ∈ range (up_n u);  q : ℕ;  hq : q ∈ range (up_n u);  r : ℕ;  hr : r ∈ range (up_n u)
    --> s : ℕ;  hs : s ∈ range (up_n u)
    --> ⊢ ((up_P u p q + up_P u p q) * (up_P u r s + up_P u r s) - up_P u p s * up_P u q r - up_P u p s * up_P u q r) * ∫ (y : Space) (z : Space), (orb u p * orb u q) y * (orb u r * orb u s) z / ‖y - z‖ = ((up_P u p q + up_P u p q) * (up_P u r s + up_P u r s) - up_P u p s * up_P u q r - up_P u p s * up_P u q r) * up_repulsion (up_a u p) (up_z u p) (up_a u q) (up_z u q) (up_a u r) (up_z u r) (up_a u s) (up_z u s)
    rw [← s_repulsion (B.a p (mem_range.1 hp)) (B.a q (mem_range.1 hq)) (B.a r (mem_range.1 hr)) (B.a s (mem_range.1 hs))]
    --> ⊢ … = … * ∫ (r_1 : Space) (t : Space), gto (up_a u p) (ax (up_z u p)) ![0, 0, 0] r_1 * gto (up_a u q) (ax (up_z u q)) ![0, 0, 0] r_1 * (gto (up_a u r) (ax (up_z u r)) ![0, 0, 0] t * gto (up_a u s) (ax (up_z u s)) ![0, 0, 0] t) / ‖r_1 - t‖
    rfl

end BH
end
end

-- Module Hyd
section
noncomputable section
namespace BH
open QM Numerics MeasureTheory Real Finset

theorem int_exp : ∫ x : Space, exp (-2 * ‖x‖) = π := by
  rw [integral_radial fun r => exp (-2 * r)]
  --> ⊢ 4 * π * ∫ (r : ℝ) in Set.Ioi 0, r ^ 2 * rexp (-2 * r) = π
  have := integral_rpow_mul_exp_neg_mul_Ioi (a := 3) (r := 2) (by norm_num) (by norm_num)
  --> this : ∫ (t : ℝ) in Set.Ioi 0, t ^ (3 - 1) * rexp (-(2 * t)) = (1 / 2) ^ 3 * Gamma 3
  have e : ∫ r in Set.Ioi (0 : ℝ), r ^ 2 * exp (-2 * r) = ∫ t in Set.Ioi (0 : ℝ), t ^ ((3 : ℝ) - 1) * exp (-(2 * t)) := by
    refine setIntegral_congr_fun measurableSet_Ioi fun r _ => ?_
    --> r : ℝ;  x✝ : r ∈ Set.Ioi 0  ⊢ r ^ 2 * rexp (-2 * r) = r ^ (3 - 1) * rexp (-(2 * r))
    norm_num
  rw [e, this, show (3 : ℝ) = (2 : ℕ) + 1 by norm_num, Gamma_nat_eq_factorial]
  --> ⊢ 4 * π * ((1 / 2) ^ (↑2 + 1) * ↑(Nat.factorial 2)) = π
  norm_num
  --> ⊢ 4 * π * (1 / 4) = π
  ring

theorem int_exp_div : ∫ x : Space, exp (-2 * ‖x‖) / ‖x‖ = π := by
  rw [integral_radial fun r => exp (-2 * r) / r]
  --> ⊢ 4 * π * ∫ (r : ℝ) in Set.Ioi 0, r ^ 2 * (rexp (-2 * r) / r) = π
  have := integral_rpow_mul_exp_neg_mul_Ioi (a := 2) (r := 2) (by norm_num) (by norm_num)
  --> this : ∫ (t : ℝ) in Set.Ioi 0, t ^ (2 - 1) * rexp (-(2 * t)) = (1 / 2) ^ 2 * Gamma 2
  have e : ∫ r in Set.Ioi (0 : ℝ), r ^ 2 * (exp (-2 * r) / r) = ∫ t in Set.Ioi (0 : ℝ), t ^ ((2 : ℝ) - 1) * exp (-(2 * t)) := by
    refine setIntegral_congr_fun measurableSet_Ioi fun r hr => ?_
    --> r : ℝ;  hr : r ∈ Set.Ioi 0  ⊢ r ^ 2 * (rexp (-2 * r) / r) = r ^ (2 - 1) * rexp (-(2 * r))
    have : (0 : ℝ) < r := hr
    norm_num
    --> ⊢ r ^ 2 * (rexp (-(2 * r)) / r) = r * rexp (-(2 * r))
    field_simp
  rw [e, this, show (2 : ℝ) = (1 : ℕ) + 1 by norm_num, Gamma_nat_eq_factorial]
  --> ⊢ 4 * π * ((1 / (↑1 + 1)) ^ (↑1 + 1) * ↑(Nat.factorial 1)) = π
  norm_num
  --> ⊢ 4 * π * (1 / 4) = π
  ring

def f1 (x : Space) : ℝ := exp (-1 * ‖x‖) / √π

theorem f1_trial : Trial f1 := by
  have h : Trial fun x : Space => exp (-1 * ‖x‖) := Trial.exp (by fun_prop) (a := 1) (by norm_num) 0 fun x => by linarith
  exact h.div_const _

theorem f1_sq (x : Space) : f1 x * f1 x = exp (-2 * ‖x‖) / π := by
  rw [f1, div_mul_div_comm, ← exp_add, mul_self_sqrt pi_pos.le]; congr 2; /-> ⊢ -1 * ‖x‖ + -1 * ‖x‖ = -2 * ‖x‖ -/ ring

theorem hyd : (molecule 1 1 hydrogen).groundEnergy = -1 / 2 := by
  refine le_antisymm ?_ ?_
  --> ⊢ (molecule 1 1 hydrogen).groundEnergy ≤ -1 / 2
  · have ho : Orbitals 1 fun _ => f1 := ⟨fun _ _ => f1_trial, fun i hi j hj => by
      --> i : ℕ;  hi : i < 1;  j : ℕ;  hj : j < 1  ⊢ ∫ (y : Space), f1 y * f1 y = if i = j then 1 else 0
      have : i = j := by omega
      simp only [this, if_true, f1_sq, integral_div, int_exp]
      --> ⊢ π / π = 1
      exact div_self pi_ne_zero⟩
    --> ho : Orbitals 1 fun x => f1
    have h0 : Orbitals 0 fun _ => f1 := ⟨fun _ h => by omega, fun _ h => by omega⟩
    --> h0 : Orbitals 0 fun x => f1
    have spec := occupy_spec (N := 1) ho h0 rfl
    --> spec : Trial (occupy 1 1 (fun x => f1) fun x => f1) ∧ Pauli 1 (occupy 1 1 (fun x => f1) fun x => f1) ∧ ∫ (x : Config 1), occupy 1 1 (fun x => f1) (fun x => f1) x ^ 2 = 1
    have ad := (smoothable_pauli 1).admits spec.1 spec.2.1
    --> ad : Admits (Pauli 1) (occupy 1 1 (fun x => f1) fun x => f1)
    have D := (elements_molecule 1 1 hydrogen).single ho h0 rfl
    refine (regular_molecule _ _ _).groundEnergy_le ad (by rw [spec.2.2]; exact one_pos) ?_
    --> ⊢ (molecule 1 1 hydrogen).energy (occupy 1 1 (fun x => f1) fun x => f1) ≤ -1 / 2 * ∫ (x : Config 1), occupy 1 1 (fun x => f1) (fun x => f1) x ^ 2
    rw [spec.2.2, mul_one, ← form_self, D]
    have v : (fun y : Space => -(hydrogen.map fun n => n.1 / ‖y - n.2‖).sum) = fun y => -1 / ‖y‖ := by
      ext y
      --> y : Space  ⊢ -(List.map (fun n => n.1 / ‖y - n.2‖) hydrogen).sum = -1 / ‖y‖
      have : (!₂[0, 0, 0] : Space) = 0 := by ext i; /-> i : Fin 3  ⊢ !₂[0, 0, 0].ofLp i = WithLp.ofLp 0 i -/ fin_cases i <;> rfl
      simp [hydrogen, this, neg_div]
    have w : Weight fun y : Space => -1 / ‖y‖ := by fun_prop
    have g : ∫ x, gradSq f1 x = 1 := by
      have : ∫ x, gradSq f1 x = ∫ x : Space, exp (-2 * ‖x‖) / π := by
        refine integral_congr_ae ?_
        --> ⊢ gradSq f1 =ᵐ[volume] fun x => rexp (-2 * ‖x‖) / π
        filter_upwards [volume.ae_ne (0 : Space)] with x hx
        --> x : Space;  hx : x ≠ 0  ⊢ gradSq f1 x = rexp (-2 * ‖x‖) / π
        have n0 : 0 < ‖x‖ := norm_pos_iff.2 hx
        have d : DifferentiableAt ℝ (fun y : Space => ‖y‖) x := (contDiffAt_norm ℝ hx).differentiableAt one_ne_zero
        have h (k : Fin 3) : pd (unit k) f1 x = -f1 x * (x k / ‖x‖) := by
          have e : HasDerivAt (fun r : ℝ => exp (-1 * r) / √π) (-(exp (-1 * ‖x‖) / √π)) ‖x‖ := by
            have := (((hasDerivAt_id ‖x‖).const_mul (-1)).exp).div_const √π
            --> this : HasDerivAt (fun x => rexp (-1 * id x) / √π) (rexp (-1 * id ‖x‖) * (-1 * 1) / √π) ‖x‖
            refine this.congr_deriv ?_
            --> ⊢ rexp (-1 * id ‖x‖) * (-1 * 1) / √π = -(rexp (-1 * ‖x‖) / √π)
            simp; /-> ⊢ -rexp (-‖x‖) / √π = -(rexp (-‖x‖) / √π) -/ ring
          have := pd_comp (v := unit k) e d
          --> this : pd (unit k) (fun y => rexp (-1 * ‖y‖) / √π) x = -(rexp (-1 * ‖x‖) / √π) * pd (unit k) Norm.norm x
          have p := pd_norm k (c := 0) hx
          --> p : pd (unit k) (fun y => ‖y - 0‖) x = (x.ofLp k - WithLp.ofLp 0 k) / ‖x - 0‖
          simp only [sub_zero, PiLp.zero_apply] at p
          --> p : pd (unit k) (fun y => ‖y‖) x = x.ofLp k / ‖x‖
          rw [p] at this
          --> this : pd (unit k) (fun y => rexp (-1 * ‖y‖) / √π) x = -(rexp (-1 * ‖x‖) / √π) * (x.ofLp k / ‖x‖)
          rw [f1, ← this]
          --> ⊢ pd (unit k) f1 x = pd (unit k) (fun y => rexp (-1 * ‖y‖) / √π) x
          rfl
        have n := nsq x
        --> n : ‖x‖ ^ 2 = x.ofLp 0 ^ 2 + x.ofLp 1 ^ 2 + x.ofLp 2 ^ 2
        simp only [gradSq, h, Fin.sum_univ_three]
        --> ⊢ (-f1 x * (x.ofLp 0 / ‖x‖)) ^ 2 + (-f1 x * (x.ofLp 1 / ‖x‖)) ^ 2 + (-f1 x * (x.ofLp 2 / ‖x‖)) ^ 2 = rexp (-2 * ‖x‖) / π
        rw [← f1_sq]
        --> ⊢ (-f1 x * (x.ofLp 0 / ‖x‖)) ^ 2 + (-f1 x * (x.ofLp 1 / ‖x‖)) ^ 2 + (-f1 x * (x.ofLp 2 / ‖x‖)) ^ 2 = f1 x * f1 x
        field_simp
        --> ⊢ f1 x ^ 2 * (x.ofLp 0 ^ 2 + x.ofLp 1 ^ 2 + x.ofLp 2 ^ 2) = f1 x ^ 2 * ‖x‖ ^ 2
        linear_combination (-f1 x ^ 2) * n
      rw [this, integral_div, int_exp, div_self pi_ne_zero]
    have p : ∫ x, -1 / ‖x‖ * f1 x ^ 2 = -1 := by
      have : ∫ x, -1 / ‖x‖ * f1 x ^ 2 = ∫ x : Space, (-1 / π) * (exp (-2 * ‖x‖) / ‖x‖) := by
        congr 1 with x; rw [sq, f1_sq]; /-> x : Space  ⊢ -1 / ‖x‖ * (rexp (-2 * ‖x‖) / π) = -1 / π * (rexp (-2 * ‖x‖) / ‖x‖) -/ ring
      rw [this, integral_const_mul, int_exp_div]
      --> ⊢ -1 / π * π = -1
      field_simp
    rw [v]
    simp only [range_one, sum_singleton, range_zero, sum_empty, form₁_self w f1_trial, g, p, sub_self]
    --> ⊢ nuclearRepulsion hydrogen + (1 / 2 + -1) + 0 + (0 + 0 + 0 + 0) / 2 ≤ -1 / 2
    simp [hydrogen, nuclearRepulsion]
    --> ⊢ 2⁻¹ ≤ -1 / 2 + 1
    norm_num
  --> ⊢ -1 / 2 ≤ (molecule 1 1 hydrogen).groundEnergy
  · rw [(regular_molecule 1 1 hydrogen).le_groundEnergy_iff]
    --> ⊢ AtLeast (molecule 1 1 hydrogen) (-1 / 2)
    intro ψ hψ _
    --> ψ : (Fin 1 → Space) → ℝ;  hψ : Test ψ;  a✝ : (molecule 1 1 hydrogen).Allowed ψ
    --> ⊢ -1 / 2 * ∫ (x : Fin 1 → Space), ψ x ^ 2 ≤ (molecule 1 1 hydrogen).energy ψ
    rw [energy_eq (regular_molecule 1 1 hydrogen).weight hψ.trial]
    --> ⊢ … ≤ ∑ i, (∫ (x : Config 1), gradSqOf i ψ x) / (2 * (molecule 1 1 hydrogen).mass i) + ∫ (x : Fin 1 → Space), (molecule 1 1 hydrogen).potential x * ψ x ^ 2
    have := coulomb_nucleus_le hψ 0 0 1
    --> this : 2 * 1 * ∫ (x : Config 1), 1 / ‖x 0 - 0‖ * ψ x ^ 2 ≤ (∫ (x : Config 1), gradSqOf 0 ψ x) + 1 ^ 2 * ∫ (x : Config 1), ψ x ^ 2
    have e : ∫ x, (molecule 1 1 hydrogen).potential x * ψ x ^ 2 = -∫ x : Config 1, 1 / ‖x 0 - 0‖ * ψ x ^ 2 := by
      rw [← integral_neg]
      --> ⊢ … = ∫ (a : Config 1), -(1 / ‖a 0 - 0‖ * ψ a ^ 2)
      congr 1 with x
      --> x : Fin 1 → Space  ⊢ (molecule 1 1 hydrogen).potential x * ψ x ^ 2 = -(1 / ‖x 0 - 0‖ * ψ x ^ 2)
      have : (!₂[0, 0, 0] : Space) = 0 := by ext i; fin_cases i <;> rfl
      have i0 : (Iio (0 : Fin 1)) = ∅ := by ext i; /-> i : Fin 1  ⊢ i ∈ Iio 0 ↔ i ∈ ∅ -/ simp
      simp [molecule, coulomb, hydrogen, nuclearRepulsion, this, i0]
    rw [e]
    --> ⊢ … ≤ … + -∫ (x : Config 1), 1 / ‖x 0 - 0‖ * ψ x ^ 2
    have m1 : (molecule 1 1 hydrogen).mass 0 = 1 := rfl
    simp only [Fin.sum_univ_one, Fin.isValue, m1]
    --> ⊢ … ≤ (∫ (x : Config 1), gradSqOf 0 ψ x) / (2 * 1) + …
    linarith

end BH
end
end

-- Module Shell
section
noncomputable section
namespace BH
open QM MeasureTheory Real Finset Numerics

/-- A positive matrix lies below its trace. -/
theorem quad_le_trace {m : ℕ} {X : ℕ → ℕ → ℝ} (h : psd m X) (symm : ∀ i < m, ∀ j < m, X i j = X j i) (c : ℕ → ℝ) :
    ∑ i ∈ range m, ∑ j ∈ range m, c i * X i j * c j ≤ (∑ i ∈ range m, X i i) * ∑ i ∈ range m, c i ^ 2 := by
  obtain ⟨L, hL⟩ := psd_factor h symm
  --> L : ℕ → Fin m → ℝ;  hL : ∀ i < m, ∀ j < m, X i j = ∑ a, L i a * L j a
  have e1 : ∑ i ∈ range m, ∑ j ∈ range m, c i * X i j * c j = ∑ a, (∑ i ∈ range m, L i a * c i) ^ 2 := by
    have : ∀ i ∈ range m, ∀ j ∈ range m, c i * X i j * c j = ∑ a, (L i a * c i) * (L j a * c j) := fun i hi j hj => by
      --> i : ℕ;  hi : i ∈ range m;  j : ℕ;  hj : j ∈ range m
      --> ⊢ c i * X i j * c j = ∑ a, L i a * c i * (L j a * c j)
      rw [hL i (mem_range.1 hi) j (mem_range.1 hj), mul_sum, sum_mul]
      --> ⊢ ∑ i_1, c i * (L i i_1 * L j i_1) * c j = ∑ a, L i a * c i * (L j a * c j)
      exact sum_congr rfl fun a _ => by ring
    rw [sum_congr rfl fun i hi => sum_congr rfl (this i hi)]
    --> ⊢ ∑ i ∈ range m, ∑ x ∈ range m, ∑ a, L i a * c i * (L x a * c x) = ∑ a, (∑ i ∈ range m, L i a * c i) ^ 2
    simp only [sq, sum_mul_sum]
    --> ⊢ … = ∑ x, ∑ i ∈ range m, ∑ j ∈ range m, L i x * c i * (L j x * c j)
    rw [sum_congr rfl fun i _ => sum_comm, sum_comm]
  have e2 : ∑ i ∈ range m, X i i = ∑ a, ∑ i ∈ range m, L i a ^ 2 := by
    rw [sum_comm]
    --> ⊢ ∑ i ∈ range m, X i i = ∑ y ∈ range m, ∑ x, L y x ^ 2
    exact sum_congr rfl fun i hi => by rw [hL i (mem_range.1 hi) i (mem_range.1 hi)]; /-> i : ℕ;  hi : i ∈ range m  ⊢ ∑ a, L i a * L i a = ∑ x, L i x ^ 2 -/ exact sum_congr rfl fun a _ => by ring
  rw [e1, e2, sum_mul]
  --> ⊢ ∑ a, (∑ i ∈ range m, L i a * c i) ^ 2 ≤ ∑ i, (∑ i_1 ∈ range m, L i_1 i ^ 2) * ∑ i ∈ range m, c i ^ 2
  exact sum_le_sum fun a _ => sum_mul_sq_le_sq_mul_sq _ _ _

variable {ι : Type*}

/-- A lower bound of finite rank, with its functions replaced by approximate ones. -/
theorem replace {Q : Finset ι} {δ : ι → ℝ} {φ : ι → Space → ℝ} {v : Space → ℝ} {e ε η : ℝ} {m : ℕ} {f : ℕ → Space → ℝ}
    {B : ℕ → ℕ → ℝ} (hv : Weight v) (hδ : ∀ q ∈ Q, 0 ≤ δ q) (hφ : ∀ q ∈ Q, Trial (φ q)) (hφ1 : ∀ q ∈ Q, ∫ x, φ q x ^ 2 = 1)
    (h : ∀ u, Test u → e * (∫ x, u x ^ 2) - ∑ q ∈ Q, δ q * (∫ x, φ q x * u x) ^ 2 ≤ form₁ v u u)
    (hf : ∀ k < m, Trial (f k))
    (gram : ∀ c : ℕ → ℝ, ∑ i ∈ range m, ∑ j ∈ range m, c i * (∫ x, f i x * f j x) * c j ≤ ∑ i ∈ range m, c i ^ 2)
    (hB : ∀ i < m, ∀ j < m, B i j = e * (∫ x, f i x * f j x) - form₁ v (f i) (f j))
    (hη : ∑ q ∈ Q, δ q - ∑ i ∈ range m, B i i ≤ η) (hε : 0 < ε) (hε1 : ε ≤ 1) {u : Space → ℝ} (hu : Test u) :
    (e - (1 + 1 / ε) * η) * ∫ x, u x ^ 2 ≤ form₁ v u u +
      ∑ i ∈ range m, ∑ j ∈ range m, (1 + ε) * B i j * ((∫ x, f i x * u x) * ∫ x, f j x * u x) := by
  have hf' : ∀ i ∈ range m, Trial (f i) := fun i hi => hf i (mem_range.1 hi)
  set s : ι → ℕ → ℝ := fun q k => ∫ x, φ q x * f k x with hs
  set c : ℕ → ℝ := fun k => ∫ x, f k x * u x with hc
  set A : ℕ → ℕ → ℝ := fun k l => ∑ q ∈ Q, δ q * (s q k * s q l) with hA
  have U0 : 0 ≤ ∫ x, u x ^ 2 := integral_nonneg fun x => sq_nonneg _
  have memf : ∀ i ∈ range m, MemLp (f i) 2 := fun i hi => Decays₂.memLp (by have := (hf' i hi).rapid; /-> i : ℕ;  hi : i ∈ range m;  this : Rapid (f i)  ⊢ Decays₂ (f i) -/ fun_prop)
  have memφ : ∀ q ∈ Q, MemLp (φ q) 2 := fun q hq => Decays₂.memLp (by have := (hφ q hq).rapid; /-> q : ι;  hq : q ∈ Q;  this : Rapid (φ q)  ⊢ Decays₂ (φ q) -/ fun_prop)
  have memu : MemLp u 2 := Decays₂.memLp (by have := hu.rapid; /-> this : Rapid u  ⊢ Decays₂ u -/ fun_prop)
  have iff' : ∀ i ∈ range m, ∀ j ∈ range m, Integrable fun x => f i x * f j x := fun i hi j hj => by
    --> i : ℕ;  hi : i ∈ range m;  j : ℕ;  hj : j ∈ range m  ⊢ Integrable (fun x => f i x * f j x) volume
    have := (hf' i hi).rapid; have := (hf' j hj).rapid
    --> this✝ : Rapid (f i);  this : Rapid (f j)
    exact Rapid.integrable (by fun_prop)
  -- the matrix of the shells lies above that of the trial functions
  have pos : psd m fun i j => A i j - B i j := fun d => by
    have T : Trial fun x => ∑ i ∈ range m, d i * f i x := Trial.sum _ fun i hi => (hf' i hi).const_mul _
    have key := T.le_form₁ hv (fun q hq => (hφ q hq).rapid.slow.weight) h
    --> key : (e * ∫ (x : Space), (∑ i ∈ range m, d i * f i x) ^ 2) - ∑ a ∈ Q, δ a * (∫ (x : Space), φ a x * ∑ i ∈ range m, d i * f i x) ^ 2 ≤ form₁ v (fun x => ∑ i ∈ range m, d i * f i x) fun x => ∑ i ∈ range m, d i * f i x
    have e1 : ∫ x, (∑ i ∈ range m, d i * f i x) ^ 2 = ∑ i ∈ range m, ∑ j ∈ range m, d i * (∫ x, f i x * f j x) * d j := by
      simp only [sq]; /-> ⊢ ∫ (x : Space), (∑ i ∈ range m, d i * f i x) * ∑ i ∈ range m, d i * f i x = … -/ exact integral_sum_mul_sum _ _ d d iff'
    have e2 : form₁ v (fun x => ∑ i ∈ range m, d i * f i x) (fun x => ∑ i ∈ range m, d i * f i x) =
        ∑ i ∈ range m, ∑ j ∈ range m, d i * form₁ v (f i) (f j) * d j := form₁_sum_sum hv _ _ d d hf' hf'
    have e3 : ∀ q ∈ Q, ∫ x, φ q x * ∑ i ∈ range m, d i * f i x = ∑ i ∈ range m, d i * s q i := fun q hq => by
      --> q : ι;  hq : q ∈ Q  ⊢ ∫ (x : Space), φ q x * ∑ i ∈ range m, d i * f i x = ∑ i ∈ range m, d i * s q i
      have : ∀ i ∈ range m, Integrable fun x => d i * (φ q x * f i x) := fun i hi => by
        --> i : ℕ;  hi : i ∈ range m  ⊢ Integrable (fun x => d i * (φ q x * f i x)) volume
        have := (hf' i hi).rapid; have := (hφ q hq).rapid
        --> this✝ : Rapid (f i);  this : Rapid (φ q)
        exact Rapid.integrable (by fun_prop)
      rw [← sum_congr rfl fun i _ => integral_const_mul (d i) _, ← integral_finsetSum _ this]
      --> ⊢ … = ∫ (a : Space), ∑ i ∈ range m, d i * (φ q a * f i a) ∂volume
      congr 1 with x; rw [mul_sum]; /-> x : Space  ⊢ ∑ i ∈ range m, φ q x * (d i * f i x) = ∑ i ∈ range m, d i * (φ q x * f i x) -/ exact sum_congr rfl fun i _ => by ring
    have e4 : ∑ q ∈ Q, δ q * (∫ x, φ q x * ∑ i ∈ range m, d i * f i x) ^ 2 =
        ∑ i ∈ range m, ∑ j ∈ range m, d i * A i j * d j := by
      rw [sum_congr rfl fun q hq => by rw [e3 q hq, sq, sum_mul_sum]]
      --> ⊢ ∑ q ∈ Q, δ q * ∑ i ∈ range m, ∑ j ∈ range m, d i * s q i * (d j * s q j) = …
      simp only [hA, mul_sum, sum_mul]
      --> ⊢ ∑ x ∈ Q, ∑ x_1 ∈ range m, ∑ i ∈ range m, δ x * (d x_1 * s x x_1 * (d i * s x i)) = ∑ x ∈ range m, ∑ x_1 ∈ range m, ∑ i ∈ Q, d x * (δ i * (s i x * s i x_1)) * d x_1
      rw [sum_comm, sum_congr rfl fun i _ => sum_comm]
      --> ⊢ ∑ i ∈ range m, ∑ y ∈ range m, ∑ x ∈ Q, δ x * (d i * s x i * (d y * s x y)) = …
      exact sum_congr rfl fun i _ => sum_congr rfl fun j _ => sum_congr rfl fun q _ => by ring
    rw [e1, e2, e4] at key
    --> key : e * ∑ i ∈ range m, ∑ j ∈ range m, (d i * ∫ (x : Space), f i x * f j x) * d j - ∑ i ∈ range m, ∑ j ∈ range m, d i * A i j * d j ≤ ∑ i ∈ range m, ∑ j ∈ range m, d i * form₁ v (f i) (f j) * d j
    have e5 : ∑ i ∈ range m, ∑ j ∈ range m, d i * (A i j - B i j) * d j =
        (∑ i ∈ range m, ∑ j ∈ range m, d i * A i j * d j) - (e * (∑ i ∈ range m, ∑ j ∈ range m, d i * (∫ x, f i x * f j x) * d j) -
          ∑ i ∈ range m, ∑ j ∈ range m, d i * form₁ v (f i) (f j) * d j) := by
      simp only [mul_sum, ← sum_sub_distrib]
      --> ⊢ … = ∑ x ∈ range m, ∑ x_1 ∈ range m, (d x * A x x_1 * d x_1 - (e * ((d x * ∫ (x_2 : Space), f x x_2 * f x_1 x_2) * d x_1) - d x * form₁ v (f x) (f x_1) * d x_1))
      exact sum_congr rfl fun i hi => sum_congr rfl fun j hj => by
        --> i : ℕ;  hi : i ∈ range m;  j : ℕ;  hj : j ∈ range m
        --> ⊢ d i * (A i j - B i j) * d j = d i * A i j * d j - (e * ((d i * ∫ (x : Space), f i x * f j x) * d j) - d i * form₁ v (f i) (f j) * d j)
        rw [hB i (mem_range.1 hi) j (mem_range.1 hj)]; /-> ⊢ d i * (A i j - ((e * ∫ (x : Space), f i x * f j x) - form₁ v (f i) (f j))) * d j = … -/ ring
    rw [e5]; linarith
  have symm : ∀ i < m, ∀ j < m, A i j - B i j = A j i - B j i := fun i hi j hj => by
    --> i : ℕ;  hi : i < m;  j : ℕ;  hj : j < m  ⊢ A i j - B i j = A j i - B j i
    rw [hB i hi j hj, hB j hj i hi, (form₁_comm : form₁ v (f i) (f j) = form₁ v (f j) (f i))]
    --> ⊢ A i j - ((e * ∫ (x : Space), f i x * f j x) - form₁ v (f j) (f i)) = A j i - ((e * ∫ (x : Space), f j x * f i x) - form₁ v (f j) (f i))
    simp only [hA, mul_comm (s _ i), mul_comm (f i _)]
  have tr := quad_le_trace pos symm c
  --> tr : ∑ i ∈ range m, ∑ j ∈ range m, c i * (A i j - B i j) * c j ≤ (∑ i ∈ range m, (A i i - B i i)) * ∑ i ∈ range m, c i ^ 2
  have bes := bessel_of_gram_le (range m) memf gram memu
  --> bes : ∑ i ∈ range m, (∫ (x : Space), f i x * u x ∂volume) ^ 2 ≤ ∫ (x : Space), u x ^ 2 ∂volume
  have tr0 : 0 ≤ ∑ i ∈ range m, (A i i - B i i) := sum_nonneg fun i hi => by
    --> i : ℕ;  hi : i ∈ range m  ⊢ 0 ≤ A i i - B i i
    have := pos (Pi.single i 1)
    simpa [Pi.single_apply, mem_range.1 hi, Finset.sum_ite_eq', ite_mul, mul_ite] using this
  -- the residuals
  have res : ∀ q ∈ Q, (∫ x, φ q x * u x - (∑ k ∈ range m, s q k * f k x) * u x) ^ 2 ≤
      (1 - ∑ k ∈ range m, s q k ^ 2) * ∫ x, u x ^ 2 := fun q hq => by
    --> q : ι;  hq : q ∈ Q
    --> ⊢ (∫ (x : Space), φ q x * u x - (∑ k ∈ range m, s q k * f k x) * u x) ^ 2 ≤ (1 - ∑ k ∈ range m, s q k ^ 2) * ∫ (x : Space), u x ^ 2
    have hq' := (hφ q hq).rapid
    --> hq' : Rapid (φ q)
    have fk : Rapid fun x => ∑ k ∈ range m, s q k * f k x := Rapid.sum _ fun k hk => (hf' k hk).rapid.const_mul _
    have mem : MemLp (fun x => φ q x - ∑ k ∈ range m, s q k * f k x) 2 := Decays₂.memLp (by fun_prop)
    have cs := cauchy_schwarz mem memu
    --> cs : (∫ (x : Space), (φ q x - ∑ k ∈ range m, s q k * f k x) * u x) ^ 2 ≤ (∫ (x : Space), (φ q x - ∑ k ∈ range m, s q k * f k x) ^ 2) * ∫ (x : Space), u x ^ 2
    have e1 : ∫ x, (φ q x - ∑ k ∈ range m, s q k * f k x) ^ 2 ≤ 1 - ∑ k ∈ range m, s q k ^ 2 := by
      have i1 : Integrable fun x => φ q x ^ 2 := Rapid.integrable (by fun_prop)
      have i2 : Integrable fun x => φ q x * ∑ k ∈ range m, s q k * f k x := Rapid.integrable (by fun_prop)
      have i3 : Integrable fun x => (∑ k ∈ range m, s q k * f k x) ^ 2 := Rapid.integrable (by fun_prop)
      have a1 : ∫ x, (φ q x - ∑ k ∈ range m, s q k * f k x) ^ 2 = (∫ x, φ q x ^ 2) -
          2 * (∫ x, φ q x * ∑ k ∈ range m, s q k * f k x) + ∫ x, (∑ k ∈ range m, s q k * f k x) ^ 2 := by
        have j1 := integral_sub i1 (i2.const_mul 2)
        --> j1 : ∫ (a : Space), φ q a ^ 2 - 2 * (φ q a * ∑ k ∈ range m, s q k * f k a) = (∫ (a : Space), φ q a ^ 2) - ∫ (a : Space), 2 * (φ q a * ∑ k ∈ range m, s q k * f k a)
        have j2 := integral_add (i1.sub (i2.const_mul 2)) i3
        --> j2 : ∫ (a : Space), ((fun x => φ q x ^ 2) - fun x => 2 * (φ q x * ∑ k ∈ range m, s q k * f k x)) a + (∑ k ∈ range m, s q k * f k a) ^ 2 = (∫ (a : Space), ((fun x => φ q x ^ 2) - fun x => 2 * (φ q x * ∑ k ∈ range m, s q k * f k x)) a) + ∫ (a : Space), (∑ k ∈ range m, s q k * f k a) ^ 2
        simp only [Pi.sub_apply] at j1 j2
        --> j2 : ∫ (a : Space), φ q a ^ 2 - 2 * (φ q a * ∑ k ∈ range m, s q k * f k a) + (∑ k ∈ range m, s q k * f k a) ^ 2 = (∫ (a : Space), φ q a ^ 2 - 2 * (φ q a * ∑ k ∈ range m, s q k * f k a)) + …
        rw [← integral_const_mul, ← j1, ← j2]
        --> ⊢ … = ∫ (a : Space), φ q a ^ 2 - 2 * (φ q a * ∑ k ∈ range m, s q k * f k a) + (∑ k ∈ range m, s q k * f k a) ^ 2
        congr 1 with x; /-> x : Space  ⊢ … = φ q x ^ 2 - 2 * (φ q x * ∑ k ∈ range m, s q k * f k x) + (∑ k ∈ range m, s q k * f k x) ^ 2 -/ ring
      have a2 : ∫ x, φ q x * ∑ k ∈ range m, s q k * f k x = ∑ k ∈ range m, s q k ^ 2 := by
        have : ∀ i ∈ range m, Integrable fun x => s q i * (φ q x * f i x) := fun i hi => by
          --> i : ℕ;  hi : i ∈ range m  ⊢ Integrable (fun x => s q i * (φ q x * f i x)) volume
          have := (hf' i hi).rapid
          --> this : Rapid (f i)
          exact Rapid.integrable (by fun_prop)
        rw [sum_congr rfl fun k _ => by rw [sq, show s q k * s q k = s q k * ∫ x, φ q x * f k x from rfl, ← integral_const_mul],
          ← integral_finsetSum _ this]
        --> ⊢ … = ∫ (a : Space), ∑ i ∈ range m, s q i * (φ q a * f i a) ∂volume
        congr 1 with x; rw [mul_sum]; /-> x : Space  ⊢ ∑ i ∈ range m, φ q x * (s q i * f i x) = ∑ i ∈ range m, s q i * (φ q x * f i x) -/ exact sum_congr rfl fun i _ => by ring
      have a3 : ∫ x, (∑ k ∈ range m, s q k * f k x) ^ 2 ≤ ∑ k ∈ range m, s q k ^ 2 := by
        refine le_of_eq_of_le ?_ (gram (s q))
        --> ⊢ … = ∑ i ∈ range m, ∑ j ∈ range m, (s q i * ∫ (x : Space), f i x * f j x) * s q j
        simp only [sq]; /-> ⊢ ∫ (x : Space), (∑ k ∈ range m, s q k * f k x) * ∑ k ∈ range m, s q k * f k x = … -/ exact integral_sum_mul_sum _ _ (s q) (s q) iff'
      rw [a1, a2, hφ1 q hq]; /-> ⊢ 1 - 2 * ∑ k ∈ range m, s q k ^ 2 + ∫ (x : Space), (∑ k ∈ range m, s q k * f k x) ^ 2 ≤ 1 - ∑ k ∈ range m, s q k ^ 2 -/ linarith
    have e2 : ∫ x, φ q x * u x - (∑ k ∈ range m, s q k * f k x) * u x = ∫ x, (φ q x - ∑ k ∈ range m, s q k * f k x) * u x := by
      congr 1 with x; /-> x : Space  ⊢ φ q x * u x - (∑ k ∈ range m, s q k * f k x) * u x = (φ q x - ∑ k ∈ range m, s q k * f k x) * u x -/ ring
    rw [e2]
    --> ⊢ (∫ (x : Space), (φ q x - ∑ k ∈ range m, s q k * f k x) * u x) ^ 2 ≤ …
    exact cs.trans (mul_le_mul_of_nonneg_right e1 U0)
  have split : ∀ q ∈ Q, ∫ x, φ q x * u x = (∑ k ∈ range m, s q k * c k) +
      ∫ x, φ q x * u x - (∑ k ∈ range m, s q k * f k x) * u x := fun q hq => by
    --> q : ι;  hq : q ∈ Q
    --> ⊢ ∫ (x : Space), φ q x * u x = ∑ k ∈ range m, s q k * c k + ∫ (x : Space), φ q x * u x - (∑ k ∈ range m, s q k * f k x) * u x
    have hq' := (hφ q hq).rapid
    --> hq' : Rapid (φ q)
    have hu' := hu.rapid
    --> hu' : Rapid u
    have fk : Rapid fun x => ∑ k ∈ range m, s q k * f k x := Rapid.sum _ fun k hk => (hf' k hk).rapid.const_mul _
    have i1 : Integrable fun x => φ q x * u x := Rapid.integrable (by fun_prop)
    have i2 : Integrable fun x => (∑ k ∈ range m, s q k * f k x) * u x := Rapid.integrable (by fun_prop)
    have : ∀ i ∈ range m, Integrable fun x => s q i * (f i x * u x) := fun i hi => by
      --> i : ℕ;  hi : i ∈ range m  ⊢ Integrable (fun x => s q i * (f i x * u x)) volume
      have := (hf' i hi).rapid
      --> this : Rapid (f i)
      exact Rapid.integrable (by fun_prop)
    have e : ∑ k ∈ range m, s q k * c k = ∫ x, (∑ k ∈ range m, s q k * f k x) * u x := by
      rw [sum_congr rfl fun k _ => by rw [show s q k * c k = s q k * ∫ x, f k x * u x from rfl, ← integral_const_mul],
        ← integral_finsetSum _ this]
      --> ⊢ ∫ (a : Space), ∑ i ∈ range m, s q i * (f i a * u a) ∂volume = …
      congr 1 with x; rw [sum_mul]; /-> x : Space  ⊢ ∑ i ∈ range m, s q i * (f i x * u x) = ∑ i ∈ range m, s q i * f i x * u x -/ exact sum_congr rfl fun i _ => by ring
    rw [integral_sub i1 i2, e]; /-> ⊢ ∫ (x : Space), φ q x * u x = (∫ (x : Space), …) + ((∫ (a : Space), φ q a * u a) - ∫ (a : Space), (∑ k ∈ range m, s q k * f k a) * u a) -/ ring
  have young (a b : ℝ) : (a + b) ^ 2 ≤ (1 + ε) * a ^ 2 + (1 + 1 / ε) * b ^ 2 := by
    have : 0 ≤ (ε * a - b) ^ 2 / ε := by positivity
    have e : (1 + ε) * a ^ 2 + (1 + 1 / ε) * b ^ 2 - (a + b) ^ 2 = (ε * a - b) ^ 2 / ε := by field_simp; /-> ⊢ ε * (1 + ε) * a ^ 2 + (ε + 1) * b ^ 2 - ε * (a + b) ^ 2 = (ε * a - b) ^ 2 -/ ring
    linarith
  have each : ∀ q ∈ Q, δ q * (∫ x, φ q x * u x) ^ 2 ≤ (1 + ε) * (δ q * (∑ k ∈ range m, s q k * c k) ^ 2) +
      (1 + 1 / ε) * (δ q * (1 - ∑ k ∈ range m, s q k ^ 2)) * ∫ x, u x ^ 2 := fun q hq => by
    --> q : ι;  hq : q ∈ Q
    --> ⊢ δ q * (∫ (x : Space), φ q x * u x) ^ 2 ≤ (1 + ε) * (δ q * (∑ k ∈ range m, s q k * c k) ^ 2) + (1 + 1 / ε) * (δ q * (1 - ∑ k ∈ range m, s q k ^ 2)) * ∫ (x : Space), u x ^ 2
    have y := young (∑ k ∈ range m, s q k * c k) (∫ x, φ q x * u x - (∑ k ∈ range m, s q k * f k x) * u x)
    --> y : (∑ k ∈ range m, s q k * c k + ∫ (x : Space), φ q x * u x - (∑ k ∈ range m, s q k * f k x) * u x) ^ 2 ≤ (1 + ε) * (∑ k ∈ range m, s q k * c k) ^ 2 + (1 + 1 / ε) * (∫ (x : Space), φ q x * u x - (∑ k ∈ range m, s q k * f k x) * u x) ^ 2
    rw [← split q hq] at y
    --> y : (∫ (x : Space), φ q x * u x) ^ 2 ≤ …
    have r := mul_le_mul_of_nonneg_left (res q hq) (by positivity : 0 ≤ 1 + 1 / ε)
    --> r : (1 + 1 / ε) * (∫ (x : Space), φ q x * u x - (∑ k ∈ range m, s q k * f k x) * u x) ^ 2 ≤ (1 + 1 / ε) * ((1 - ∑ k ∈ range m, s q k ^ 2) * ∫ (x : Space), u x ^ 2)
    have := mul_le_mul_of_nonneg_left (y.trans (add_le_add_right r _)) (hδ q hq)
    --> this : δ q * (∫ (x : Space), φ q x * u x) ^ 2 ≤ δ q * ((1 + ε) * (∑ k ∈ range m, s q k * c k) ^ 2 + (1 + 1 / ε) * ((1 - ∑ k ∈ range m, s q k ^ 2) * ∫ (x : Space), u x ^ 2))
    refine this.trans (le_of_eq ?_)
    --> ⊢ δ q * ((1 + ε) * (∑ k ∈ range m, s q k * c k) ^ 2 + (1 + 1 / ε) * ((1 - ∑ k ∈ range m, s q k ^ 2) * ∫ (x : Space), u x ^ 2)) = …
    ring
  have total := sum_le_sum each
  --> total : ∑ i ∈ Q, δ i * (∫ (x : Space), φ i x * u x) ^ 2 ≤ ∑ i ∈ Q, ((1 + ε) * (δ i * (∑ k ∈ range m, s i k * c k) ^ 2) + (1 + 1 / ε) * (δ i * (1 - ∑ k ∈ range m, s i k ^ 2)) * ∫ (x : Space), u x ^ 2)
  rw [sum_add_distrib, ← mul_sum, ← sum_mul, ← mul_sum] at total
  --> total : … ≤ (1 + ε) * ∑ i ∈ Q, δ i * (∑ k ∈ range m, s i k * c k) ^ 2 + ((1 + 1 / ε) * ∑ i ∈ Q, δ i * (1 - ∑ k ∈ range m, s i k ^ 2)) * ∫ (x : Space), u x ^ 2
  have a1 : ∑ q ∈ Q, δ q * (∑ k ∈ range m, s q k * c k) ^ 2 = ∑ i ∈ range m, ∑ j ∈ range m, c i * A i j * c j := by
    simp only [sq, sum_mul_sum, hA, mul_sum, sum_mul]
    --> ⊢ ∑ x ∈ Q, ∑ x_1 ∈ range m, ∑ i ∈ range m, δ x * (s x i * c i * (s x x_1 * c x_1)) = ∑ x ∈ range m, ∑ x_1 ∈ range m, ∑ i ∈ Q, c x * (δ i * (s i x * s i x_1)) * c x_1
    rw [sum_comm, sum_congr rfl fun i _ => sum_comm]
    --> ⊢ ∑ i ∈ range m, ∑ y ∈ range m, ∑ x ∈ Q, δ x * (s x y * c y * (s x i * c i)) = …
    exact sum_congr rfl fun i _ => sum_congr rfl fun j _ => sum_congr rfl fun q _ => by ring
  have a2 : ∑ q ∈ Q, δ q * (1 - ∑ k ∈ range m, s q k ^ 2) = ∑ q ∈ Q, δ q - ∑ i ∈ range m, A i i := by
    simp only [mul_sub, mul_one, sum_sub_distrib, hA, mul_sum]
    --> ⊢ ∑ x ∈ Q, δ x - ∑ x ∈ Q, ∑ i ∈ range m, δ x * s x i ^ 2 = ∑ x ∈ Q, δ x - ∑ x ∈ range m, ∑ q ∈ Q, δ q * (s q x * s q x)
    rw [sum_comm]
    --> ⊢ ∑ x ∈ Q, δ x - ∑ y ∈ range m, ∑ x ∈ Q, δ x * s x y ^ 2 = …
    congr 1
    --> ⊢ ∑ y ∈ range m, ∑ x ∈ Q, δ x * s x y ^ 2 = ∑ x ∈ range m, ∑ q ∈ Q, δ q * (s q x * s q x)
    exact sum_congr rfl fun i _ => sum_congr rfl fun q _ => by ring
  have a3 : ∑ i ∈ range m, ∑ j ∈ range m, c i * (A i j - B i j) * c j = (∑ i ∈ range m, ∑ j ∈ range m, c i * A i j * c j) -
      ∑ i ∈ range m, ∑ j ∈ range m, B i j * (c i * c j) := by
    simp only [← sum_sub_distrib]
    --> ⊢ … = ∑ x ∈ range m, ∑ x_1 ∈ range m, (c x * A x x_1 * c x_1 - B x x_1 * (c x * c x_1))
    exact sum_congr rfl fun i _ => sum_congr rfl fun j _ => by ring
  have a4 : ∑ i ∈ range m, ∑ j ∈ range m, (1 + ε) * B i j * (c i * c j) =
      (1 + ε) * ∑ i ∈ range m, ∑ j ∈ range m, B i j * (c i * c j) := by
    simp only [mul_sum]; /-> ⊢ … = ∑ x ∈ range m, ∑ i ∈ range m, (1 + ε) * (B x i * (c x * c i)) -/ exact sum_congr rfl fun i _ => sum_congr rfl fun j _ => by ring
  have rest0 : 0 ≤ ∑ q ∈ Q, δ q - ∑ i ∈ range m, A i i := by
    rw [← a2]
    --> ⊢ 0 ≤ ∑ q ∈ Q, δ q * (1 - ∑ k ∈ range m, s q k ^ 2)
    refine sum_nonneg fun q hq => mul_nonneg (hδ q hq) ?_
    --> q : ι;  hq : q ∈ Q  ⊢ 0 ≤ 1 - ∑ k ∈ range m, s q k ^ 2
    have b := bessel_of_gram_le (range m) memf gram (memφ q hq)
    --> b : ∑ i ∈ range m, (∫ (x : Space), f i x * φ q x ∂volume) ^ 2 ≤ ∫ (x : Space), φ q x ^ 2 ∂volume
    rw [hφ1 q hq] at b
    --> b : ∑ i ∈ range m, (∫ (x : Space), f i x * φ q x ∂volume) ^ 2 ≤ 1
    have : ∑ i ∈ range m, (∫ x, f i x * φ q x) ^ 2 = ∑ k ∈ range m, s q k ^ 2 :=
      sum_congr rfl fun k _ => by simp only [hs, mul_comm (f k _)]
    linarith
  rw [a1, a2] at total
  --> total : … ≤ (1 + ε) * ∑ i ∈ range m, ∑ j ∈ range m, c i * A i j * c j + (1 + 1 / ε) * (∑ q ∈ Q, δ q - ∑ i ∈ range m, A i i) * ∫ (x : Space), u x ^ 2
  rw [a3, sum_sub_distrib] at tr
  --> tr : ∑ i ∈ range m, ∑ j ∈ range m, c i * A i j * c j - ∑ i ∈ range m, ∑ j ∈ range m, B i j * (c i * c j) ≤ (∑ x ∈ range m, A x x - ∑ x ∈ range m, B x x) * ∑ i ∈ range m, c i ^ 2
  rw [sum_sub_distrib] at tr0
  --> tr0 : 0 ≤ ∑ x ∈ range m, A x x - ∑ x ∈ range m, B x x
  have key := h u hu
  --> key : (e * ∫ (x : Space), u x ^ 2) - ∑ q ∈ Q, δ q * (∫ (x : Space), φ q x * u x) ^ 2 ≤ form₁ v u u
  rw [show (∑ i ∈ range m, ∑ j ∈ range m, (1 + ε) * B i j * ((∫ x, f i x * u x) * ∫ x, f j x * u x)) =
    ∑ i ∈ range m, ∑ j ∈ range m, (1 + ε) * B i j * (c i * c j) from rfl, a4]
  --> ⊢ … ≤ form₁ v u u + (1 + ε) * ∑ i ∈ range m, ∑ j ∈ range m, B i j * (c i * c j)
  have t1 : (∑ i ∈ range m, A i i - ∑ i ∈ range m, B i i) * ∑ i ∈ range m, c i ^ 2 ≤
      (∑ i ∈ range m, A i i - ∑ i ∈ range m, B i i) * ∫ x, u x ^ 2 := mul_le_mul_of_nonneg_left bes tr0
  have e1 : (1 : ℝ) ≤ 1 / ε := by rw [le_div_iff₀ hε]; /-> ⊢ 1 * ε ≤ 1 -/ linarith
  have t2 : (1 + ε) * ((∑ i ∈ range m, A i i - ∑ i ∈ range m, B i i) * ∫ x, u x ^ 2) ≤
      (1 + 1 / ε) * ((∑ i ∈ range m, A i i - ∑ i ∈ range m, B i i) * ∫ x, u x ^ 2) :=
    mul_le_mul_of_nonneg_right (by linarith) (mul_nonneg tr0 U0)
  have t3 : (1 + 1 / ε) * ((∑ q ∈ Q, δ q - ∑ i ∈ range m, B i i) * ∫ x, u x ^ 2) ≤ (1 + 1 / ε) * (η * ∫ x, u x ^ 2) :=
    mul_le_mul_of_nonneg_left (mul_le_mul_of_nonneg_right hη U0) (by linarith)
  have t4 := mul_le_mul_of_nonneg_left (tr.trans t1) (by linarith : 0 ≤ 1 + ε)
  --> t4 : (1 + ε) * (∑ i ∈ range m, ∑ j ∈ range m, c i * A i j * c j - ∑ i ∈ range m, ∑ j ∈ range m, B i j * (c i * c j)) ≤ (1 + ε) * ((∑ i ∈ range m, A i i - ∑ i ∈ range m, B i i) * ∫ (x : Space), u x ^ 2)
  nlinarith

end BH
end
end

-- Module Pair
section
noncomputable section
namespace BH
open QM Numerics MeasureTheory Real Finset

variable {a b c d p q : ℝ} {A B C D P Q : Space}

theorem hg (l : Fin 3 → ℕ) (X : Space) : hermiteGauss p l X =
    qm_gauss_derivative (l 0) p (X 0) * qm_gauss_derivative (l 1) p (X 1) * qm_gauss_derivative (l 2) p (X 2) * exp (-p * ‖X‖ ^ 2) := by
  rw [hermiteGauss, Fin.prod_univ_three]

theorem d0 (x : ℝ) : qm_gauss_derivative 0 p x = 1 := by rw [qm_gauss_derivative]; simp
theorem d1 (x : ℝ) : qm_gauss_derivative 1 p x = -2 * p * x := by rw [qm_gauss_derivative]; simp
theorem d2 (x : ℝ) : qm_gauss_derivative 2 p x = 4 * p ^ 2 * x ^ 2 - 2 * p := by
  rw [qm_gauss_derivative]; simp [d0, d1]; ring

theorem c00 (x : ℝ) : qm_gauss_coefficient 0 0 x = 1 := by rw [qm_gauss_coefficient]; simp
theorem c10 (x : ℝ) : qm_gauss_coefficient 1 0 x = 0 := by rw [qm_gauss_coefficient]; simp
theorem c11 (x : ℝ) : qm_gauss_coefficient 1 1 x = x := by rw [qm_gauss_coefficient]; /-> ⊢ (if 1 < 1 ∨ 2 * 1 < 1 then 0 else if 1 = 0 then 1 else x * qm_gauss_coefficient (1 - 1) (1 - 1) x + ↑(1 - 1) * qm_gauss_coefficient (1 - 2) (1 - 1) x) = x -/ simp [c00]
theorem c20 (x : ℝ) : qm_gauss_coefficient 2 0 x = 0 := by rw [qm_gauss_coefficient]; simp
theorem c21 (x : ℝ) : qm_gauss_coefficient 2 1 x = 1 := by rw [qm_gauss_coefficient]; /-> ⊢ (if 2 < 1 ∨ 2 * 1 < 2 then 0 else if 1 = 0 then 1 else x * qm_gauss_coefficient (2 - 1) (1 - 1) x + ↑(2 - 1) * qm_gauss_coefficient (2 - 2) (1 - 1) x) = 1 -/ simp [c10, c00]
theorem c22 (x : ℝ) : qm_gauss_coefficient 2 2 x = x ^ 2 := by
  rw [qm_gauss_coefficient]
  --> ⊢ (if 2 < 2 ∨ 2 * 2 < 2 then 0 else if 2 = 0 then 1 else x * qm_gauss_coefficient (2 - 1) (2 - 1) x + ↑(2 - 1) * qm_gauss_coefficient (2 - 2) (2 - 1) x) = x ^ 2
  have : qm_gauss_coefficient 0 1 x = 0 := by rw [qm_gauss_coefficient]; /-> ⊢ (if 0 < 1 ∨ 2 * 1 < 0 then 0 else if 1 = 0 then 1 else x * qm_gauss_coefficient (0 - 1) (1 - 1) x + ↑(0 - 1) * qm_gauss_coefficient (0 - 2) (1 - 1) x) = 0 -/ simp
  simp [c11, this]; /-> ⊢ x * x = x ^ 2 -/ ring

theorem dist_gauss (hp : 0 < p) : ∫ x, ‖x - Q‖ * hermiteGauss p ![0, 0, 0] (P - x) =
    2 * π / p ^ 2 * ((p * ((P - Q) 0 ^ 2 + (P - Q) 1 ^ 2 + (P - Q) 2 ^ 2) + 1 / 2) *
      boys 0 (p * ((P - Q) 0 ^ 2 + (P - Q) 1 ^ 2 + (P - Q) 2 ^ 2)) +
      exp (-(p * ((P - Q) 0 ^ 2 + (P - Q) 1 ^ 2 + (P - Q) 2 ^ 2))) / 2) := by
  have w : Weight fun x : Space => 1 / ‖x - Q‖ := by fun_prop
  have r (l : Fin 3 → ℕ) : Rapid fun x => hermiteGauss p l (P - x) := by fun_prop
  have i (l : Fin 3 → ℕ) : Integrable fun x => 1 / ‖x - Q‖ * hermiteGauss p l (P - x) := (w.mul_rapid (r l)).integrable
  let L : Fin 7 → Fin 3 → ℕ := ![![2, 0, 0], ![0, 2, 0], ![0, 0, 2], ![1, 0, 0], ![0, 1, 0], ![0, 0, 1], ![0, 0, 0]]
  let K : Fin 7 → ℝ := ![1 / (4 * p ^ 2), 1 / (4 * p ^ 2), 1 / (4 * p ^ 2), (P - Q) 0 / p, (P - Q) 1 / p, (P - Q) 2 / p,
    (P - Q) 0 ^ 2 + (P - Q) 1 ^ 2 + (P - Q) 2 ^ 2 + 3 / (2 * p)]
  have e : ∀ x : Space, ‖x - Q‖ * hermiteGauss p ![0, 0, 0] (P - x) = ∑ k, K k * (1 / ‖x - Q‖ * hermiteGauss p (L k) (P - x)) := fun x => by
    --> x : Space
    --> ⊢ ‖x - Q‖ * hermiteGauss p ![0, 0, 0] (P - x) = ∑ k, K k * (1 / ‖x - Q‖ * hermiteGauss p (L k) (P - x))
    rcases eq_or_ne x Q with rfl | hx
    --> w : Weight fun x_1 => 1 / ‖x_1 - x‖
    --> i : ∀ (l : Fin 3 → ℕ), Integrable (fun x_1 => 1 / ‖x_1 - x‖ * hermiteGauss p l (P - x_1)) volume
    --> ⊢ ‖x - x‖ * hermiteGauss p ![0, 0, 0] (P - x) = ∑ k, K k * (1 / ‖x - x‖ * hermiteGauss p (L k) (P - x))
    · simp
    --> hx : x ≠ Q
    have n0 : 0 < ‖x - Q‖ := norm_sub_pos_iff.2 hx
    have n : ‖x - Q‖ ^ 2 = (x - Q) 0 ^ 2 + (x - Q) 1 ^ 2 + (x - Q) 2 ^ 2 := by simp [EuclideanSpace.norm_sq_eq, Fin.sum_univ_three]
    have k0 (k : Fin 3) : (x - Q) k = (P - Q) k - (P - x) k := by simp
    rw [k0, k0, k0] at n
    --> n : ‖x - Q‖ ^ 2 = ((P - Q).ofLp 0 - (P - x).ofLp 0) ^ 2 + ((P - Q).ofLp 1 - (P - x).ofLp 1) ^ 2 + ((P - Q).ofLp 2 - (P - x).ofLp 2) ^ 2
    simp only [hg, K, L, Fin.sum_univ_succ, Fin.sum_univ_zero, Matrix.cons_val_zero, Matrix.cons_val_one, Matrix.cons_val,
      Matrix.cons_val_succ, d0, d1, d2]
    generalize (P - x) 0 = a at *
    --> a : ℝ;  n : ‖x - Q‖ ^ 2 = ((P - Q).ofLp 0 - a) ^ 2 + … + …  ⊢ (long)
    generalize (P - x) 1 = b at *
    --> b : ℝ
    --> n : ‖x - Q‖ ^ 2 = ((P - Q).ofLp 0 - a) ^ 2 + ((P - Q).ofLp 1 - b) ^ 2 + ((P - Q).ofLp 2 - (P - x).ofLp 2) ^ 2
    --> ⊢ (long)
    generalize (P - x) 2 = c at *
    --> c : ℝ
    --> n : ‖x - Q‖ ^ 2 = ((P - Q).ofLp 0 - a) ^ 2 + ((P - Q).ofLp 1 - b) ^ 2 + ((P - Q).ofLp 2 - c) ^ 2
    --> ⊢ (long)
    generalize ‖x - Q‖ = R at *
    --> R : ℝ;  n0 : 0 < R
    --> n : R ^ 2 = ((P - Q).ofLp 0 - a) ^ 2 + ((P - Q).ofLp 1 - b) ^ 2 + ((P - Q).ofLp 2 - c) ^ 2  ⊢ (long)
    generalize (P - Q) 0 = a' at *
    --> a' : ℝ;  n : R ^ 2 = (a' - a) ^ 2 + ((P - Q).ofLp 1 - b) ^ 2 + ((P - Q).ofLp 2 - c) ^ 2  ⊢ (long)
    generalize (P - Q) 1 = b' at *
    --> b' : ℝ;  n : R ^ 2 = (a' - a) ^ 2 + (b' - b) ^ 2 + ((P - Q).ofLp 2 - c) ^ 2  ⊢ (long)
    generalize (P - Q) 2 = c' at *
    --> c' : ℝ;  n : R ^ 2 = (a' - a) ^ 2 + (b' - b) ^ 2 + (c' - c) ^ 2  ⊢ (long)
    generalize exp (-p * ‖P - x‖ ^ 2) = E at *
    --> E : ℝ  ⊢ (long)
    field_simp
    --> ⊢ R ^ 2 * E * 4 * p * 2 = E * 2 * (4 * p * a ^ 2 - 2) + (E * 2 * (4 * p * b ^ 2 - 2) + (E * 2 * (4 * p * c ^ 2 - 2) + 4 * (-(E * p * a * 2 ^ 2 * a') + (-(E * p * 2 ^ 2 * b * b') + (-(E * p * 2 ^ 2 * c * c') + (E * (p * 2 * (a' ^ 2 + b' ^ 2 + c' ^ 2) + 3) + R * p * 2 * 0))))))
    linear_combination (exp := 1) (8 * E * p) * n
  simp only [e]
  --> ⊢ ∫ (x : Space), ∑ k, K k * (1 / ‖x - Q‖ * hermiteGauss p (L k) (P - x)) = …
  rw [integral_finsetSum _ fun k _ => (i (L k)).const_mul _]
  --> ⊢ ∑ i, ∫ (a : Space), K i * (1 / ‖a - Q‖ * hermiteGauss p (L i) (P - a)) = …
  simp only [integral_const_mul, hermiteGauss_coulomb hp, hermiteCoulomb_eq_sum]
  simp only [K, L, Fin.sum_univ_succ, Fin.sum_univ_zero, Matrix.cons_val_zero, Matrix.cons_val_one, Matrix.cons_val,
      Matrix.cons_val_succ, sum_range_succ, sum_range_zero, c00, c10, c11, c20, c21, c22]
  generalize (P - Q) 0 = a' at *
  --> a' : ℝ  ⊢ (long)
  generalize (P - Q) 1 = b' at *
  --> b' : ℝ  ⊢ (long)
  generalize (P - Q) 2 = c' at *
  --> c' : ℝ  ⊢ (long)
  have b0 := boys_succ 0 (p * (a' ^ 2 + b' ^ 2 + c' ^ 2))
  --> b0 : (2 * ↑0 + 1) * boys 0 (p * (a' ^ 2 + b' ^ 2 + c' ^ 2)) = 2 * (p * (a' ^ 2 + b' ^ 2 + c' ^ 2)) * boys (0 + 1) (p * (a' ^ 2 + b' ^ 2 + c' ^ 2)) + rexp (-(p * (a' ^ 2 + b' ^ 2 + c' ^ 2)))
  --> ⊢ (long)
  have b1 := boys_succ 1 (p * (a' ^ 2 + b' ^ 2 + c' ^ 2))
  --> b1 : (2 * ↑1 + 1) * boys 1 (p * (a' ^ 2 + b' ^ 2 + c' ^ 2)) = 2 * (p * (a' ^ 2 + b' ^ 2 + c' ^ 2)) * boys (1 + 1) (p * (a' ^ 2 + b' ^ 2 + c' ^ 2)) + rexp (-(p * (a' ^ 2 + b' ^ 2 + c' ^ 2)))
  --> ⊢ (long)
  norm_num at b0 b1 ⊢
  --> b0 : … = … * boys 1 (p * (a' ^ 2 + b' ^ 2 + c' ^ 2)) + …
  --> b1 : 3 * … = … * boys 2 (p * (a' ^ 2 + b' ^ 2 + c' ^ 2)) + …  ⊢ (long)
  generalize boys 0 (p * (a' ^ 2 + b' ^ 2 + c' ^ 2)) = F0 at *
  --> F0 : ℝ
  --> b0 : F0 = 2 * (p * (a' ^ 2 + b' ^ 2 + c' ^ 2)) * boys 1 (p * (a' ^ 2 + b' ^ 2 + c' ^ 2)) + rexp (-(p * (a' ^ 2 + b' ^ 2 + c' ^ 2)))
  --> ⊢ (long)
  generalize boys 1 (p * (a' ^ 2 + b' ^ 2 + c' ^ 2)) = F1 at *
  --> F1 : ℝ
  --> b1 : 3 * F1 = 2 * (p * (a' ^ 2 + b' ^ 2 + c' ^ 2)) * boys 2 (p * (a' ^ 2 + b' ^ 2 + c' ^ 2)) + rexp (-(p * (a' ^ 2 + b' ^ 2 + c' ^ 2)))
  --> b0 : F0 = 2 * (p * (a' ^ 2 + b' ^ 2 + c' ^ 2)) * F1 + rexp (-(p * (a' ^ 2 + b' ^ 2 + c' ^ 2)))
  --> ⊢ (long)
  generalize boys 2 (p * (a' ^ 2 + b' ^ 2 + c' ^ 2)) = F2 at *
  --> F2 : ℝ
  --> b1 : 3 * F1 = 2 * (p * (a' ^ 2 + b' ^ 2 + c' ^ 2)) * F2 + rexp (-(p * (a' ^ 2 + b' ^ 2 + c' ^ 2)))
  --> ⊢ (long)
  generalize exp (-(p * (a' ^ 2 + b' ^ 2 + c' ^ 2))) = E at *
  --> E : ℝ;  b0 : F0 = 2 * (p * (a' ^ 2 + b' ^ 2 + c' ^ 2)) * F1 + E
  --> b1 : 3 * F1 = 2 * (p * (a' ^ 2 + b' ^ 2 + c' ^ 2)) * F2 + E  ⊢ (long)
  field_simp
  --> ⊢ 2 ^ 2 * (-F1 + p * 2 * a' ^ 2 * F2) + (2 ^ 2 * (-F1 + p * 2 * F2 * b' ^ 2) + (2 ^ 2 * (-F1 + p * 2 * F2 * c' ^ 2) + 4 * (-(p * 2 ^ 2 * F1 * a' ^ 2) + (-(p * 2 ^ 2 * F1 * b' ^ 2) + (-(p * 2 ^ 2 * F1 * c' ^ 2) + (p * 2 * (a' ^ 2 + b' ^ 2 + c' ^ 2) + 3) * F0))))) = 4 * (F0 * (p * 2 * (a' ^ 2 + b' ^ 2 + c' ^ 2) + 1) + E)
  linear_combination 8 * b0 - 4 * b1

/-- A Gaussian. -/
def sg (a : ℝ) (A : Space) : Space → ℝ := gto a A ![0, 0, 0]

theorem qp0 (a A b B : ℝ) : qm_product a A 0 b B 0 0 = exp (-(a * b / (a + b)) * (A - B) ^ 2) := by
  simp [qm_product, qm_expansion]

theorem sg_dist (ha : 0 < a) (hb : 0 < b) (hc : 0 < c) (hd : 0 < d) :
    ∫ x, ∫ y, sg a A x * sg b B x * (sg c C y * sg d D y) * ‖x - y‖ =
      pa_K a b (A 0 - B 0) (A 1 - B 1) (A 2 - B 2) * pa_K c d (C 0 - D 0) (C 1 - D 1) (C 2 - D 2) *
        pa_r (a + b) (c + d) ((a * A 0 + b * B 0) / (a + b) - (c * C 0 + d * D 0) / (c + d))
          ((a * A 1 + b * B 1) / (a + b) - (c * C 1 + d * D 1) / (c + d))
          ((a * A 2 + b * B 2) / (a + b) - (c * C 2 + d * D 2) / (c + d)) := by
  have hp : 0 < a + b := by positivity
  have hq : 0 < c + d := by positivity
  have hV : Weight fun x : Space => ‖x‖ := by fun_prop
  have key := gto_interaction (V := fun x => ‖x‖) (A := A) (B := B) (C := C) (D := D) (l := ![0, 0, 0]) (m := ![0, 0, 0])
    (n := ![0, 0, 0]) (o := ![0, 0, 0]) hp hq hV
  --> key : ∫ (x : Space) (y : Space), gto a A ![0, 0, 0] x * gto b B ![0, 0, 0] x * (gto c C ![0, 0, 0] y * gto d D ![0, 0, 0] y) * ‖x - y‖ = hermiteSum a A ![0, 0, 0] b B ![0, 0, 0] fun t => hermiteSum c C ![0, 0, 0] d D ![0, 0, 0] fun s => ∫ (x : Space) (y : Space), hermiteGauss (a + b) t (productCentre a A b B - x) * hermiteGauss (c + d) s (productCentre c C d D - y) * ‖x - y‖
  simp only [sg]
  --> ⊢ ∫ (x : Space) (y : Space), gto a A ![0, 0, 0] x * gto b B ![0, 0, 0] x * (gto c C ![0, 0, 0] y * gto d D ![0, 0, 0] y) * ‖x - y‖ = …
  rw [key]
  --> ⊢ (hermiteSum a A ![0, 0, 0] b B ![0, 0, 0] fun t => hermiteSum c C ![0, 0, 0] d D ![0, 0, 0] fun s => ∫ (x : Space) (y : Space), hermiteGauss (a + b) t (productCentre a A b B - x) * hermiteGauss (c + d) s (productCentre c C d D - y) * ‖x - y‖) = …
  have z : (![0, 0, 0] : Fin 3 → ℕ) + ![0, 0, 0] = ![0, 0, 0] := by ext i; /-> i : Fin (Nat.succ 0).succ.succ  ⊢ (![0, 0, 0] + ![0, 0, 0]) i = ![0, 0, 0] i -/ fin_cases i <;> rfl
  have r0 : 0 < (a + b) * (c + d) / (a + b + (c + d)) := by positivity
  simp only [hermiteSum, Matrix.cons_val_zero, Matrix.cons_val_one, Matrix.cons_val, add_zero, zero_add, range_one, sum_singleton, qp0,
    hermiteGauss_interaction hp hq hV, z, dist_gauss r0, productCentre, PiLp.sub_apply]
  have e (x y z : ℝ) : pa_K a b x y z = exp (-(a * b / (a + b)) * x ^ 2) * (exp (-(a * b / (a + b)) * y ^ 2) * exp (-(a * b / (a + b)) * z ^ 2)) := by
    rw [pa_K, ← exp_add, ← exp_add]; congr 1; /-> ⊢ -(a * b / (a + b)) * (x ^ 2 + y ^ 2 + z ^ 2) = -(a * b / (a + b)) * x ^ 2 + (-(a * b / (a + b)) * y ^ 2 + -(a * b / (a + b)) * z ^ 2) -/ ring
  have e' (x y z : ℝ) : pa_K c d x y z = exp (-(c * d / (c + d)) * x ^ 2) * (exp (-(c * d / (c + d)) * y ^ 2) * exp (-(c * d / (c + d)) * z ^ 2)) := by
    rw [pa_K, ← exp_add, ← exp_add]; congr 1; /-> ⊢ -(c * d / (c + d)) * (x ^ 2 + y ^ 2 + z ^ 2) = -(c * d / (c + d)) * x ^ 2 + (-(c * d / (c + d)) * y ^ 2 + -(c * d / (c + d)) * z ^ 2) -/ ring
  rw [e, e', pa_r]
  simp only [pow_zero, one_mul]
  ring

end BH
end
end

-- Module Cert
section
noncomputable section
namespace BH
open QM Numerics Real Finset

theorem swap4 (n : ℕ) (F : ℕ → ℕ → ℕ → ℕ → ℝ) : ∑ p ∈ range n, ∑ q ∈ range n, ∑ r ∈ range n, ∑ s ∈ range n, F p q r s =
    ∑ p ∈ range n, ∑ q ∈ range n, ∑ r ∈ range n, ∑ s ∈ range n, F p s r q := by
  refine sum_congr rfl fun p _ => ?_
  --> p : ℕ;  x✝ : p ∈ range n
  --> ⊢ ∑ q ∈ range n, ∑ r ∈ range n, ∑ s ∈ range n, F p q r s = ∑ q ∈ range n, ∑ r ∈ range n, ∑ s ∈ range n, F p s r q
  calc _ = ∑ q ∈ range n, ∑ s ∈ range n, ∑ r ∈ range n, F p q r s := sum_congr rfl fun q _ => sum_comm
    _ = ∑ s ∈ range n, ∑ q ∈ range n, ∑ r ∈ range n, F p q r s := sum_comm
    _ = _ := sum_congr rfl fun s _ => sum_comm

theorem flip4 (n : ℕ) (F : ℕ → ℕ → ℕ → ℕ → ℝ) : ∑ p ∈ range n, ∑ q ∈ range n, ∑ r ∈ range n, ∑ s ∈ range n, F p q r s =
    ∑ p ∈ range n, ∑ q ∈ range n, ∑ r ∈ range n, ∑ s ∈ range n, F r s p q := …  -- left out, as it's proved elsewhere

theorem flat2 (n : ℕ) (F : ℕ → ℕ → ℝ) (a : ℕ → ℕ → ℕ → ℕ → ℝ)
    (h : ∀ p < n, ∀ q < n, ∀ r < n, ∀ s < n, F (p * n + q) (r * n + s) = a p q r s) :
    ∑ i ∈ range (n * n), ∑ j ∈ range (n * n), F i j =
      ∑ p ∈ range n, ∑ q ∈ range n, ∑ r ∈ range n, ∑ s ∈ range n, a p q r s := by
  have one (f : ℕ → ℝ) : ∑ i ∈ range (n * n), f i = ∑ p ∈ range n, ∑ q ∈ range n, f (p * n + q) := by
    rw [← sum_range_div_mod n n fun p q => f (p * n + q)]
    --> ⊢ ∑ i ∈ range (n * n), f i = ∑ p ∈ range (n * n), f (p / n * n + p % n)
    exact sum_congr rfl fun i _ => by rw [Nat.div_add_mod' i n]
  rw [one]
  --> ⊢ ∑ p ∈ range n, ∑ q ∈ range n, ∑ j ∈ range (n * n), F (p * n + q) j = …
  refine sum_congr rfl fun p hp => sum_congr rfl fun q hq => ?_
  --> p : ℕ;  hp : p ∈ range n;  q : ℕ;  hq : q ∈ range n
  --> ⊢ ∑ j ∈ range (n * n), F (p * n + q) j = ∑ r ∈ range n, ∑ s ∈ range n, a p q r s
  rw [one]
  --> ⊢ ∑ p_1 ∈ range n, ∑ q_1 ∈ range n, F (p * n + q) (p_1 * n + q_1) = ∑ r ∈ range n, ∑ s ∈ range n, a p q r s
  exact sum_congr rfl fun r hr => sum_congr rfl fun s hs =>
    h p (mem_range.1 hp) q (mem_range.1 hq) r (mem_range.1 hr) s (mem_range.1 hs)

theorem flat1 (n : ℕ) (f : ℕ → ℝ) : ∑ i ∈ range (n * n), f i = ∑ p ∈ range n, ∑ q ∈ range n, f (p * n + q) := …  -- left out, as it's much like another proof

theorem dm {n p q : ℕ} (hq : q < n) : (p * n + q) / n = p ∧ (p * n + q) % n = q := by
  have : 0 < n := by omega
  constructor
  · rw [mul_comm, Nat.mul_add_div this, Nat.div_eq_of_lt hq, add_zero]
  · rw [mul_comm, Nat.mul_add_mod, Nat.mod_eq_of_lt hq]

open SpinOrbitals in
theorem dsum {n q : ℕ} (hq : q ∈ range n) (f : ℕ → ℝ) : ∑ s ∈ range n, δ q s * f s = f q := by
  simp [δ, ite_mul, (mem_range.1 hq)]

open SpinOrbitals in
theorem dsum' {n q : ℕ} (hq : q ∈ range n) (f : ℕ → ℝ) : ∑ s ∈ range n, δ s q * f s = f q := by
  simp [δ, ite_mul, (mem_range.1 hq)]

/-- Only the antisymmetric part counts. -/
theorem anti {σ count : ℕ → ℕ} (m : SpinOrbitals σ count) (n : ℕ) (z : ℕ → ℕ → ℕ → ℕ → ℝ) :
    ∑ p ∈ range n, ∑ q ∈ range n, ∑ r ∈ range n, ∑ s ∈ range n,
      ((z p q r s - z q p r s - z p q s r + z q p s r) / 4 + ce_pair p q r s) * m.Γ p q r s =
    ∑ p ∈ range n, ∑ q ∈ range n, ∑ r ∈ range n, ∑ s ∈ range n, z p q r s * m.Γ p q r s := by
  have L (F : ℕ → ℕ → ℕ → ℕ → ℝ) : ∑ p ∈ range n, ∑ q ∈ range n, ∑ r ∈ range n, ∑ s ∈ range n, F q p r s * m.Γ p q r s =
      -∑ p ∈ range n, ∑ q ∈ range n, ∑ r ∈ range n, ∑ s ∈ range n, F p q r s * m.Γ p q r s := by
    rw [sum_comm]
    --> ⊢ ∑ y ∈ range n, ∑ x ∈ range n, ∑ r ∈ range n, ∑ s ∈ range n, F y x r s * m.Γ x y r s = …
    simp only [← sum_neg_distrib]
    --> ⊢ … = ∑ x ∈ range n, ∑ x_1 ∈ range n, ∑ x_2 ∈ range n, ∑ x_3 ∈ range n, -(F x x_1 x_2 x_3 * m.Γ x x_1 x_2 x_3)
    exact sum_congr rfl fun p _ => sum_congr rfl fun q _ => sum_congr rfl fun r _ => sum_congr rfl fun s _ => by
      --> p : ℕ;  x✝³ : p ∈ range n;  q : ℕ;  x✝² : q ∈ range n;  r : ℕ;  x✝¹ : r ∈ range n;  s : ℕ
      --> x✝ : s ∈ range n  ⊢ F p q r s * m.Γ q p r s = -(F p q r s * m.Γ p q r s)
      rw [m.Γ_swap_left q p]; /-> ⊢ F p q r s * -m.Γ p q r s = -(F p q r s * m.Γ p q r s) -/ ring
  have R (F : ℕ → ℕ → ℕ → ℕ → ℝ) : ∑ p ∈ range n, ∑ q ∈ range n, ∑ r ∈ range n, ∑ s ∈ range n, F p q s r * m.Γ p q r s =
      -∑ p ∈ range n, ∑ q ∈ range n, ∑ r ∈ range n, ∑ s ∈ range n, F p q r s * m.Γ p q r s := by
    simp only [← sum_neg_distrib]
    --> ⊢ … = ∑ x ∈ range n, ∑ x_1 ∈ range n, ∑ x_2 ∈ range n, ∑ x_3 ∈ range n, -(F x x_1 x_2 x_3 * m.Γ x x_1 x_2 x_3)
    refine sum_congr rfl fun p _ => sum_congr rfl fun q _ => ?_
    --> p : ℕ;  x✝¹ : p ∈ range n;  q : ℕ;  x✝ : q ∈ range n
    --> ⊢ … = ∑ x ∈ range n, ∑ x_1 ∈ range n, -(F p q x x_1 * m.Γ p q x x_1)
    rw [sum_comm]
    --> ⊢ ∑ y ∈ range n, ∑ x ∈ range n, F p q y x * m.Γ p q x y = …
    exact sum_congr rfl fun r _ => sum_congr rfl fun s _ => by rw [m.Γ_swap_right p q s r]; /-> r : ℕ;  x✝¹ : r ∈ range n;  s : ℕ;  x✝ : s ∈ range n  ⊢ F p q r s * -m.Γ p q r s = -(F p q r s * m.Γ p q r s) -/ ring
  have a := L z
  --> a : ∑ p ∈ range n, ∑ q ∈ range n, ∑ r ∈ range n, ∑ s ∈ range n, z q p r s * m.Γ p q r s = -∑ p ∈ range n, ∑ q ∈ range n, ∑ r ∈ range n, ∑ s ∈ range n, z p q r s * m.Γ p q r s
  have b := R z
  --> b : ∑ p ∈ range n, ∑ q ∈ range n, ∑ r ∈ range n, ∑ s ∈ range n, z p q s r * m.Γ p q r s = -∑ p ∈ range n, ∑ q ∈ range n, ∑ r ∈ range n, ∑ s ∈ range n, z p q r s * m.Γ p q r s
  have c := L fun p q r s => z p q s r
  --> c : ∑ p ∈ range n, ∑ q ∈ range n, ∑ r ∈ range n, ∑ s ∈ range n, z q p s r * m.Γ p q r s = -∑ p ∈ range n, ∑ q ∈ range n, ∑ r ∈ range n, ∑ s ∈ range n, z p q s r * m.Γ p q r s
  rw [b] at c
  --> c : … = - -∑ p ∈ range n, ∑ q ∈ range n, ∑ r ∈ range n, ∑ s ∈ range n, z p q r s * m.Γ p q r s
  have d := L ce_pair
  --> d : ∑ p ∈ range n, ∑ q ∈ range n, ∑ r ∈ range n, ∑ s ∈ range n, ce_pair q p r s * m.Γ p q r s = -∑ p ∈ range n, ∑ q ∈ range n, ∑ r ∈ range n, ∑ s ∈ range n, ce_pair p q r s * m.Γ p q r s
  have d' : ∀ p q r s, ce_pair q p r s = ce_pair p q r s := fun p q r s => by
    --> p q r s : ℕ  ⊢ ce_pair q p r s = ce_pair p q r s
    simp only [ce_pair]
    --> ⊢ ↑((if q = r ∧ p = s then 1 else 0) + if q = s ∧ p = r then 1 else 0) = ↑((if p = r ∧ q = s then 1 else 0) + if p = s ∧ q = r then 1 else 0)
    rw [show (if q = r ∧ p = s then 1 else 0) = if p = s ∧ q = r then 1 else 0 from if_congr and_comm rfl rfl,
      show (if q = s ∧ p = r then 1 else 0) = if p = r ∧ q = s then 1 else 0 from if_congr and_comm rfl rfl, add_comm]
  simp only [d'] at d
  --> d : ∑ x ∈ range n, ∑ x_1 ∈ range n, ∑ x_2 ∈ range n, ∑ x_3 ∈ range n, ce_pair x x_1 x_2 x_3 * m.Γ x x_1 x_2 x_3 = -∑ x ∈ range n, ∑ x_1 ∈ range n, ∑ x_2 ∈ range n, ∑ x_3 ∈ range n, ce_pair x x_1 x_2 x_3 * m.Γ x x_1 x_2 x_3
  have e : ∑ p ∈ range n, ∑ q ∈ range n, ∑ r ∈ range n, ∑ s ∈ range n,
      ((z p q r s - z q p r s - z p q s r + z q p s r) / 4 + ce_pair p q r s) * m.Γ p q r s =
      ((∑ p ∈ range n, ∑ q ∈ range n, ∑ r ∈ range n, ∑ s ∈ range n, z p q r s * m.Γ p q r s) -
      (∑ p ∈ range n, ∑ q ∈ range n, ∑ r ∈ range n, ∑ s ∈ range n, z q p r s * m.Γ p q r s) -
      (∑ p ∈ range n, ∑ q ∈ range n, ∑ r ∈ range n, ∑ s ∈ range n, z p q s r * m.Γ p q r s) +
      ∑ p ∈ range n, ∑ q ∈ range n, ∑ r ∈ range n, ∑ s ∈ range n, z q p s r * m.Γ p q r s) / 4 +
      ∑ p ∈ range n, ∑ q ∈ range n, ∑ r ∈ range n, ∑ s ∈ range n, ce_pair p q r s * m.Γ p q r s := by
    simp only [← sum_sub_distrib, ← sum_add_distrib, sum_div]
    --> ⊢ … = ∑ x ∈ range n, ∑ x_1 ∈ range n, ∑ x_2 ∈ range n, ∑ x_3 ∈ range n, ((z x x_1 x_2 x_3 * m.Γ x x_1 x_2 x_3 - z x_1 x x_2 x_3 * m.Γ x x_1 x_2 x_3 - z x x_1 x_3 x_2 * m.Γ x x_1 x_2 x_3 + z x_1 x x_3 x_2 * m.Γ x x_1 x_2 x_3) / 4 + ce_pair x x_1 x_2 x_3 * m.Γ x x_1 x_2 x_3)
    exact sum_congr rfl fun p _ => sum_congr rfl fun q _ => sum_congr rfl fun r _ => sum_congr rfl fun s _ => by ring
  rw [e, a, b, c]
  linarith

open SpinOrbitals in
/-- The dual of the semidefinite program. -/
theorem certificate {σ count : ℕ → ℕ} (m : SpinOrbitals σ count) (n : ℕ) (k : ℕ → ℕ → ℝ) (h : ℕ → ℕ → ℕ → ℕ → ℝ)
    (G : psd (n * n + 1) ce_G) (Q : psd (n * n) ce_Q) (sl : 0 ≤ ce_slack)
    {z : ℕ → ℕ → ℕ → ℕ → ℝ} (hz : ∀ p q r s, z p q r s = ce_two n (h p q r s) p q r s)
    (two : psd (n * n) fun i j => (z (i / n) (i % n) (j / n) (j % n) - z (i % n) (i / n) (j / n) (j % n) -
      z (i / n) (i % n) (j % n) (j / n) + z (i % n) (i / n) (j % n) (j / n)) / 4 + ce_pair (i / n) (i % n) (j / n) (j % n))
    (one : psd n fun a b => ce_one n (k a b) a b) :
    -ce_const n ≤ ∑ p ∈ range n, ∑ q ∈ range n, ∑ r ∈ range n, ∑ s ∈ range n, h p q r s * m.Γ p q r s -
      ∑ p ∈ range n, ∑ q ∈ range n, k p q * m.γ p q := by
  -- P
  have P := Fock.sum_inner_nonneg two fun i => m.a (i % n) (m.a (i / n) m.Ψ)
  --> P : 0 ≤ ∑ i ∈ range (n * n), ∑ j ∈ range (n * n), ((z (i / n) (i % n) (j / n) (j % n) - z (i % n) (i / n) (j / n) (j % n) - z (i / n) (i % n) (j % n) (j / n) + z (i % n) (i / n) (j % n) (j / n)) / 4 + ce_pair (i / n) (i % n) (j / n) (j % n)) * inner ℝ ((m.a (i % n)) ((m.a (i / n)) m.Ψ)) ((m.a (j % n)) ((m.a (j / n)) m.Ψ))
  rw [flat2 n _ (fun p q r s => ((z p q r s - z q p r s - z p q s r + z q p s r) / 4 + ce_pair p q r s) * m.Γ p q r s) fun p _ q hq r _ s hs => by
    --> p : ℕ;  x✝¹ : p < n;  q : ℕ;  hq : q < n;  r : ℕ;  x✝ : r < n;  s : ℕ;  hs : s < n  ⊢ (long)
    rw [(dm hq).1, (dm hq).2, (dm hs).1, (dm hs).2]; rfl, anti m n z] at P
  --> P : 0 ≤ ∑ p ∈ range n, ∑ q ∈ range n, ∑ r ∈ range n, ∑ s ∈ range n, z p q r s * m.Γ p q r s
  simp only [hz] at P
  -- Q
  --> P : 0 ≤ ∑ x ∈ range n, ∑ x_1 ∈ range n, ∑ x_2 ∈ range n, ∑ x_3 ∈ range n, ce_two n (h x x_1 x_2 x_3) x x_1 x_2 x_3 * m.Γ x x_1 x_2 x_3
  have q1 := Fock.sum_inner_nonneg Q fun i => m.c (i / n) (m.c (i % n) m.Ψ)
  --> q1 : 0 ≤ ∑ i ∈ range (n * n), ∑ j ∈ range (n * n), ce_Q i j * inner ℝ ((m.c (i / n)) ((m.c (i % n)) m.Ψ)) ((m.c (j / n)) ((m.c (j % n)) m.Ψ))
  rw [flat2 n _ (fun p q r s => ce_Q (p * n + q) (r * n + s) * (δ p r * δ q s - δ p s * δ q r -
    δ p r * m.γ s q - δ q s * m.γ r p + δ p s * m.γ r q + δ q r * m.γ s p + m.Γ r s p q)) fun p _ q hq r _ s hs => by
    --> p : ℕ;  x✝¹ : p < n;  q : ℕ;  hq : q < n;  r : ℕ;  x✝ : r < n;  s : ℕ;  hs : s < n
    --> ⊢ ce_Q (p * n + q) (r * n + s) * inner ℝ ((m.c ((p * n + q) / n)) ((m.c ((p * n + q) % n)) m.Ψ)) ((m.c ((r * n + s) / n)) ((m.c ((r * n + s) % n)) m.Ψ)) = ce_Q (p * n + q) (r * n + s) * (δ p r * δ q s - δ p s * δ q r - δ p r * m.γ s q - δ q s * m.γ r p + δ p s * m.γ r q + δ q r * m.γ s p + m.Γ r s p q)
    rw [(dm hq).1, (dm hq).2, (dm hs).1, (dm hs).2, m.Q]] at q1
  -- G
  --> q1 : 0 ≤ ∑ p ∈ range n, ∑ q ∈ range n, ∑ r ∈ range n, ∑ s ∈ range n, ce_Q (p * n + q) (r * n + s) * (δ p r * δ q s - δ p s * δ q r - δ p r * m.γ s q - δ q s * m.γ r p + δ p s * m.γ r q + δ q r * m.γ s p + m.Γ r s p q)
  have g1 := Fock.sum_inner_nonneg G fun i => if i < n * n then m.c (i % n) (m.a (i / n) m.Ψ) else m.Ψ
  --> g1 : 0 ≤ ∑ i ∈ range (n * n + 1), ∑ j ∈ range (n * n + 1), ce_G i j * inner ℝ (if i < n * n then (m.c (i % n)) ((m.a (i / n)) m.Ψ) else m.Ψ) (if j < n * n then (m.c (j % n)) ((m.a (j / n)) m.Ψ) else m.Ψ)
  have lt {p q : ℕ} (hp : p < n) (hq : q < n) : p * n + q < n * n := by nlinarith
  rw [sum_range_succ, sum_congr rfl fun i _ => sum_range_succ _ _, sum_add_distrib, sum_range_succ,
    flat2 n _ (fun p q r s => ce_G (p * n + q) (r * n + s) * (δ q s * m.γ p r - m.Γ p s r q)) fun p hp q hq r hr s hs => by
      --> p : ℕ;  hp : p < n;  q : ℕ;  hq : q < n;  r : ℕ;  hr : r < n;  s : ℕ;  hs : s < n
      --> ⊢ ce_G (p * n + q) (r * n + s) * inner ℝ (if p * n + q < n * n then (m.c ((p * n + q) % n)) ((m.a ((p * n + q) / n)) m.Ψ) else m.Ψ) (if r * n + s < n * n then (m.c ((r * n + s) % n)) ((m.a ((r * n + s) / n)) m.Ψ) else m.Ψ) = ce_G (p * n + q) (r * n + s) * (δ q s * m.γ p r - m.Γ p s r q)
      rw [if_pos (lt hp hq), if_pos (lt hr hs), (dm hq).1, (dm hq).2, (dm hs).1, (dm hs).2, m.G],
    flat1, flat1] at g1
  have e1 : ∑ p ∈ range n, ∑ q ∈ range n, ce_G (p * n + q) (n * n) * inner ℝ
      (if p * n + q < n * n then m.c ((p * n + q) % n) (m.a ((p * n + q) / n) m.Ψ) else m.Ψ) (if n * n < n * n then m.c (n * n % n) (m.a (n * n / n) m.Ψ) else m.Ψ) =
      ∑ p ∈ range n, ∑ q ∈ range n, ce_G (p * n + q) (n * n) * m.γ p q := by
    refine sum_congr rfl fun p hp => sum_congr rfl fun q hq => ?_
    --> p : ℕ;  hp : p ∈ range n;  q : ℕ;  hq : q ∈ range n  ⊢ … = ce_G (p * n + q) (n * n) * m.γ p q
    rw [if_pos (lt (mem_range.1 hp) (mem_range.1 hq)), if_neg (lt_irrefl _), (dm (mem_range.1 hq)).1, (dm (mem_range.1 hq)).2, m.adjoint]
    --> ⊢ ce_G (p * n + q) (n * n) * inner ℝ ((m.a p) m.Ψ) ((m.a q) m.Ψ) = ce_G (p * n + q) (n * n) * m.γ p q
    rfl
  have e2 : ∑ p ∈ range n, ∑ q ∈ range n, ce_G (n * n) (p * n + q) * inner ℝ
      (if n * n < n * n then m.c (n * n % n) (m.a (n * n / n) m.Ψ) else m.Ψ) (if p * n + q < n * n then m.c ((p * n + q) % n) (m.a ((p * n + q) / n) m.Ψ) else m.Ψ) =
      ∑ p ∈ range n, ∑ q ∈ range n, ce_G (n * n) (p * n + q) * m.γ p q := by
    refine sum_congr rfl fun p hp => sum_congr rfl fun q hq => ?_
    --> p : ℕ;  hp : p ∈ range n;  q : ℕ;  hq : q ∈ range n  ⊢ … = ce_G (n * n) (p * n + q) * m.γ p q
    rw [if_pos (lt (mem_range.1 hp) (mem_range.1 hq)), if_neg (lt_irrefl _), (dm (mem_range.1 hq)).1, (dm (mem_range.1 hq)).2,
      real_inner_comm, m.adjoint]
    --> ⊢ ce_G (n * n) (p * n + q) * inner ℝ ((m.a p) m.Ψ) ((m.a q) m.Ψ) = ce_G (n * n) (p * n + q) * m.γ p q
    rfl
  rw [e1, e2, if_neg (lt_irrefl _), m.normal, mul_one] at g1
  -- one electron or hole
  --> g1 : 0 ≤ ∑ p ∈ range n, ∑ q ∈ range n, ∑ r ∈ range n, ∑ s ∈ range n, ce_G (p * n + q) (r * n + s) * (δ q s * m.γ p r - m.Γ p s r q) + ∑ p ∈ range n, ∑ q ∈ range n, ce_G (p * n + q) (n * n) * m.γ p q + (∑ p ∈ range n, ∑ q ∈ range n, ce_G (n * n) (p * n + q) * m.γ p q + ce_G (n * n) (n * n))
  have o := Fock.sum_inner_nonneg one fun i => m.a i m.Ψ
  --> o : 0 ≤ ∑ i ∈ range n, ∑ j ∈ range n, ce_one n (k i j) i j * inner ℝ ((m.a i) m.Ψ) ((m.a j) m.Ψ)
  have hole : ∑ p ∈ range n, m.γ p p ≤ n := by
    have : ∀ p ∈ range n, m.γ p p ≤ 1 := fun p _ => by
      --> p : ℕ;  x✝ : p ∈ range n  ⊢ m.γ p p ≤ 1
      have h1 := m.inner_c p p m.Ψ m.Ψ
      --> h1 : inner ℝ ((m.c p) m.Ψ) ((m.c p) m.Ψ) = δ p p * inner ℝ m.Ψ m.Ψ - inner ℝ ((m.a p) m.Ψ) ((m.a p) m.Ψ)
      have h2 : 0 ≤ inner ℝ (m.c p m.Ψ) (m.c p m.Ψ) := real_inner_self_nonneg
      rw [h1, m.normal] at h2
      --> h2 : 0 ≤ δ p p * 1 - inner ℝ ((m.a p) m.Ψ) ((m.a p) m.Ψ)
      have : δ p p = 1 := if_pos rfl
      rw [this] at h2
      --> h2 : 0 ≤ 1 * 1 - inner ℝ ((m.a p) m.Ψ) ((m.a p) m.Ψ)
      change inner ℝ (m.a p m.Ψ) (m.a p m.Ψ) ≤ 1
      linarith
    simpa using sum_le_sum this
  have hole' := mul_le_mul_of_nonneg_left hole sl
  --> hole' : ce_slack * ∑ p ∈ range n, m.γ p p ≤ ce_slack * ↑n
  set γ := m.γ
  --> ⊢ -ce_const n ≤ … - ∑ p ∈ range n, ∑ q ∈ range n, k p q * γ p q
  set Γ := m.Γ
  --> ⊢ -ce_const n ≤ ∑ p ∈ range n, ∑ q ∈ range n, ∑ r ∈ range n, ∑ s ∈ range n, h p q r s * Γ p q r s - …
  have P' : ∑ p ∈ range n, ∑ q ∈ range n, ∑ r ∈ range n, ∑ s ∈ range n, ce_two n (h p q r s) p q r s * Γ p q r s =
      (∑ p ∈ range n, ∑ q ∈ range n, ∑ r ∈ range n, ∑ s ∈ range n, h p q r s * Γ p q r s) +
      (∑ p ∈ range n, ∑ q ∈ range n, ∑ r ∈ range n, ∑ s ∈ range n, ce_G (p * n + s) (r * n + q) * Γ p q r s) -
      ∑ p ∈ range n, ∑ q ∈ range n, ∑ r ∈ range n, ∑ s ∈ range n, ce_Q (r * n + s) (p * n + q) * Γ p q r s := by
    simp only [← sum_add_distrib, ← sum_sub_distrib]
    --> ⊢ … = ∑ x ∈ range n, ∑ x_1 ∈ range n, ∑ x_2 ∈ range n, ∑ x_3 ∈ range n, (h x x_1 x_2 x_3 * Γ x x_1 x_2 x_3 + ce_G (x * n + x_3) (x_2 * n + x_1) * Γ x x_1 x_2 x_3 - ce_Q (x_2 * n + x_3) (x * n + x_1) * Γ x x_1 x_2 x_3)
    exact sum_congr rfl fun p _ => sum_congr rfl fun q _ => sum_congr rfl fun r _ => sum_congr rfl fun s _ => by
      --> p : ℕ;  x✝³ : p ∈ range n;  q : ℕ;  x✝² : q ∈ range n;  r : ℕ;  x✝¹ : r ∈ range n;  s : ℕ
      --> x✝ : s ∈ range n
      --> ⊢ … = h p q r s * Γ p q r s + ce_G (p * n + s) (r * n + q) * Γ p q r s - ce_Q (r * n + s) (p * n + q) * Γ p q r s
      rw [ce_two]; /-> ⊢ (h p q r s + ce_G (p * n + s) (r * n + q) - ce_Q (r * n + s) (p * n + q)) * Γ p q r s = … -/ ring
  have G' : ∑ p ∈ range n, ∑ q ∈ range n, ∑ r ∈ range n, ∑ s ∈ range n, ce_G (p * n + q) (r * n + s) * (δ q s * γ p r - Γ p s r q) =
      (∑ a ∈ range n, ∑ b ∈ range n, ∑ t ∈ range n, ce_G (a * n + t) (b * n + t) * γ a b) -
      ∑ p ∈ range n, ∑ q ∈ range n, ∑ r ∈ range n, ∑ s ∈ range n, ce_G (p * n + s) (r * n + q) * Γ p q r s := by
    rw [swap4 n fun p q r s => ce_G (p * n + s) (r * n + q) * Γ p q r s]
    --> ⊢ … = … - ∑ p ∈ range n, ∑ q ∈ range n, ∑ r ∈ range n, ∑ s ∈ range n, ce_G (p * n + q) (r * n + s) * Γ p s r q
    have : ∑ a ∈ range n, ∑ b ∈ range n, ∑ t ∈ range n, ce_G (a * n + t) (b * n + t) * γ a b =
        ∑ p ∈ range n, ∑ q ∈ range n, ∑ r ∈ range n, ∑ s ∈ range n, δ q s * (ce_G (p * n + q) (r * n + s) * γ p r) := by
      refine sum_congr rfl fun p _ => ?_
      --> p : ℕ;  x✝ : p ∈ range n  ⊢ ∑ b ∈ range n, ∑ t ∈ range n, ce_G (p * n + t) (b * n + t) * γ p b = …
      rw [sum_comm]
      --> ⊢ ∑ y ∈ range n, ∑ x ∈ range n, ce_G (p * n + y) (x * n + y) * γ p x = …
      exact sum_congr rfl fun q hq => sum_congr rfl fun r _ => by rw [dsum hq]
    rw [this]
    --> ⊢ … = ∑ p ∈ range n, ∑ q ∈ range n, ∑ r ∈ range n, ∑ s ∈ range n, δ q s * (ce_G (p * n + q) (r * n + s) * γ p r) - …
    simp only [← sum_sub_distrib]
    --> ⊢ … = ∑ x ∈ range n, ∑ x_1 ∈ range n, ∑ x_2 ∈ range n, ∑ x_3 ∈ range n, (δ x_1 x_3 * (ce_G (x * n + x_1) (x_2 * n + x_3) * γ x x_2) - ce_G (x * n + x_1) (x_2 * n + x_3) * Γ x x_3 x_2 x_1)
    exact sum_congr rfl fun p _ => sum_congr rfl fun q _ => sum_congr rfl fun r _ => sum_congr rfl fun s _ => by ring
  have Q' : ∑ p ∈ range n, ∑ q ∈ range n, ∑ r ∈ range n, ∑ s ∈ range n, ce_Q (p * n + q) (r * n + s) * (δ p r * δ q s - δ p s * δ q r -
      δ p r * γ s q - δ q s * γ r p + δ p s * γ r q + δ q r * γ s p + Γ r s p q) =
      (∑ p ∈ range n, ∑ q ∈ range n, ce_Q (p * n + q) (p * n + q)) - (∑ p ∈ range n, ∑ q ∈ range n, ce_Q (p * n + q) (q * n + p)) -
      (∑ a ∈ range n, ∑ b ∈ range n, ∑ t ∈ range n, ce_Q (t * n + b) (t * n + a) * γ a b) -
      (∑ a ∈ range n, ∑ b ∈ range n, ∑ t ∈ range n, ce_Q (b * n + t) (a * n + t) * γ a b) +
      (∑ a ∈ range n, ∑ b ∈ range n, ∑ t ∈ range n, ce_Q (t * n + b) (a * n + t) * γ a b) +
      (∑ a ∈ range n, ∑ b ∈ range n, ∑ t ∈ range n, ce_Q (b * n + t) (t * n + a) * γ a b) +
      ∑ p ∈ range n, ∑ q ∈ range n, ∑ r ∈ range n, ∑ s ∈ range n, ce_Q (r * n + s) (p * n + q) * Γ p q r s := by
    rw [flip4 n fun p q r s => ce_Q (r * n + s) (p * n + q) * Γ p q r s]
    --> ⊢ … = … + ∑ p ∈ range n, ∑ q ∈ range n, ∑ r ∈ range n, ∑ s ∈ range n, ce_Q (p * n + q) (r * n + s) * Γ r s p q
    have c1 : ∑ p ∈ range n, ∑ q ∈ range n, ce_Q (p * n + q) (p * n + q) =
        ∑ p ∈ range n, ∑ q ∈ range n, ∑ r ∈ range n, ∑ s ∈ range n, δ p r * (δ q s * ce_Q (p * n + q) (r * n + s)) :=
      sum_congr rfl fun p hp => sum_congr rfl fun q hq => by
        --> p : ℕ;  hp : p ∈ range n;  q : ℕ;  hq : q ∈ range n
        --> ⊢ ce_Q (p * n + q) (p * n + q) = ∑ r ∈ range n, ∑ s ∈ range n, δ p r * (δ q s * ce_Q (p * n + q) (r * n + s))
        simp only [← mul_sum]; /-> ⊢ ce_Q (p * n + q) (p * n + q) = ∑ x ∈ range n, δ p x * ∑ i ∈ range n, δ q i * ce_Q (p * n + q) (x * n + i) -/ rw [dsum hp, dsum hq]
    have c2 : ∑ p ∈ range n, ∑ q ∈ range n, ce_Q (p * n + q) (q * n + p) =
        ∑ p ∈ range n, ∑ q ∈ range n, ∑ r ∈ range n, ∑ s ∈ range n, δ q r * (δ p s * ce_Q (p * n + q) (r * n + s)) :=
      sum_congr rfl fun p hp => sum_congr rfl fun q hq => by
        --> p : ℕ;  hp : p ∈ range n;  q : ℕ;  hq : q ∈ range n
        --> ⊢ ce_Q (p * n + q) (q * n + p) = ∑ r ∈ range n, ∑ s ∈ range n, δ q r * (δ p s * ce_Q (p * n + q) (r * n + s))
        simp only [← mul_sum]; /-> ⊢ ce_Q (p * n + q) (q * n + p) = ∑ x ∈ range n, δ q x * ∑ i ∈ range n, δ p i * ce_Q (p * n + q) (x * n + i) -/ rw [dsum hq, dsum hp]
    have c3 : ∑ a ∈ range n, ∑ b ∈ range n, ∑ t ∈ range n, ce_Q (t * n + b) (t * n + a) * γ a b =
        ∑ p ∈ range n, ∑ q ∈ range n, ∑ r ∈ range n, ∑ s ∈ range n, δ p r * (ce_Q (p * n + q) (r * n + s) * γ s q) := by
      calc _ = ∑ b ∈ range n, ∑ a ∈ range n, ∑ t ∈ range n, ce_Q (t * n + b) (t * n + a) * γ a b := sum_comm
        _ = ∑ b ∈ range n, ∑ t ∈ range n, ∑ a ∈ range n, ce_Q (t * n + b) (t * n + a) * γ a b := sum_congr rfl fun b _ => sum_comm
        _ = ∑ t ∈ range n, ∑ b ∈ range n, ∑ a ∈ range n, ce_Q (t * n + b) (t * n + a) * γ a b := sum_comm
        _ = _ := sum_congr rfl fun p hp => sum_congr rfl fun q _ => by
          --> p : ℕ;  hp : p ∈ range n;  q : ℕ;  x✝ : q ∈ range n
          --> ⊢ ∑ a ∈ range n, ce_Q (p * n + q) (p * n + a) * γ a q = …
          simp only [← mul_sum]; /-> ⊢ … = ∑ x ∈ range n, δ p x * ∑ i ∈ range n, ce_Q (p * n + q) (x * n + i) * γ i q -/ rw [dsum hp]
    have c4 : ∑ a ∈ range n, ∑ b ∈ range n, ∑ t ∈ range n, ce_Q (b * n + t) (a * n + t) * γ a b =
        ∑ p ∈ range n, ∑ q ∈ range n, ∑ r ∈ range n, ∑ s ∈ range n, δ q s * (ce_Q (p * n + q) (r * n + s) * γ r p) := by
      calc _ = ∑ b ∈ range n, ∑ a ∈ range n, ∑ t ∈ range n, ce_Q (b * n + t) (a * n + t) * γ a b := sum_comm
        _ = ∑ b ∈ range n, ∑ t ∈ range n, ∑ a ∈ range n, ce_Q (b * n + t) (a * n + t) * γ a b := sum_congr rfl fun b _ => sum_comm
        _ = _ := sum_congr rfl fun p _ => sum_congr rfl fun q hq => sum_congr rfl fun r _ => by rw [dsum hq]
    have c5 : ∑ a ∈ range n, ∑ b ∈ range n, ∑ t ∈ range n, ce_Q (t * n + b) (a * n + t) * γ a b =
        ∑ p ∈ range n, ∑ q ∈ range n, ∑ r ∈ range n, ∑ s ∈ range n, δ p s * (ce_Q (p * n + q) (r * n + s) * γ r q) := by
      calc _ = ∑ b ∈ range n, ∑ a ∈ range n, ∑ t ∈ range n, ce_Q (t * n + b) (a * n + t) * γ a b := sum_comm
        _ = ∑ b ∈ range n, ∑ t ∈ range n, ∑ a ∈ range n, ce_Q (t * n + b) (a * n + t) * γ a b := sum_congr rfl fun b _ => sum_comm
        _ = ∑ t ∈ range n, ∑ b ∈ range n, ∑ a ∈ range n, ce_Q (t * n + b) (a * n + t) * γ a b := sum_comm
        _ = _ := sum_congr rfl fun p hp => sum_congr rfl fun q _ => sum_congr rfl fun r _ => by rw [dsum hp]
    have c6 : ∑ a ∈ range n, ∑ b ∈ range n, ∑ t ∈ range n, ce_Q (b * n + t) (t * n + a) * γ a b =
        ∑ p ∈ range n, ∑ q ∈ range n, ∑ r ∈ range n, ∑ s ∈ range n, δ q r * (ce_Q (p * n + q) (r * n + s) * γ s p) := by
      calc _ = ∑ b ∈ range n, ∑ a ∈ range n, ∑ t ∈ range n, ce_Q (b * n + t) (t * n + a) * γ a b := sum_comm
        _ = ∑ b ∈ range n, ∑ t ∈ range n, ∑ a ∈ range n, ce_Q (b * n + t) (t * n + a) * γ a b := sum_congr rfl fun b _ => sum_comm
        _ = _ := sum_congr rfl fun p _ => sum_congr rfl fun q hq => by
          --> p : ℕ;  x✝ : p ∈ range n;  q : ℕ;  hq : q ∈ range n
          --> ⊢ ∑ a ∈ range n, ce_Q (p * n + q) (q * n + a) * γ a p = …
          simp only [← mul_sum]; /-> ⊢ … = ∑ x ∈ range n, δ q x * ∑ i ∈ range n, ce_Q (p * n + q) (x * n + i) * γ i p -/ rw [dsum hq]
    rw [c1, c2, c3, c4, c5, c6]
    simp only [← sum_sub_distrib, ← sum_add_distrib]
    exact sum_congr rfl fun p _ => sum_congr rfl fun q _ => sum_congr rfl fun r _ => sum_congr rfl fun s _ => by ring
  have O' : ∑ a ∈ range n, ∑ b ∈ range n, ce_one n (k a b) a b * γ a b = ce_slack * (∑ a ∈ range n, γ a a) -
      (∑ a ∈ range n, ∑ b ∈ range n, k a b * γ a b) - (∑ a ∈ range n, ∑ b ∈ range n, ce_G (n * n) (a * n + b) * γ a b) -
      (∑ a ∈ range n, ∑ b ∈ range n, ce_G (a * n + b) (n * n) * γ a b) -
      ((∑ a ∈ range n, ∑ b ∈ range n, ∑ t ∈ range n, ce_G (a * n + t) (b * n + t) * γ a b) -
      (∑ a ∈ range n, ∑ b ∈ range n, ∑ t ∈ range n, ce_Q (t * n + b) (t * n + a) * γ a b) -
      (∑ a ∈ range n, ∑ b ∈ range n, ∑ t ∈ range n, ce_Q (b * n + t) (a * n + t) * γ a b) +
      (∑ a ∈ range n, ∑ b ∈ range n, ∑ t ∈ range n, ce_Q (t * n + b) (a * n + t) * γ a b) +
      (∑ a ∈ range n, ∑ b ∈ range n, ∑ t ∈ range n, ce_Q (b * n + t) (t * n + a) * γ a b)) := by
    have d : ce_slack * (∑ a ∈ range n, γ a a) = ∑ a ∈ range n, ∑ b ∈ range n, δ a b * (ce_slack * γ a b) := by
      rw [mul_sum]; /-> ⊢ ∑ i ∈ range n, ce_slack * γ i i = ∑ a ∈ range n, ∑ b ∈ range n, δ a b * (ce_slack * γ a b) -/ exact sum_congr rfl fun a ha => by rw [dsum ha]
    rw [d]
    --> ⊢ … = ∑ a ∈ range n, ∑ b ∈ range n, δ a b * (ce_slack * γ a b) - … - … - … - …
    simp only [← sum_sub_distrib, ← sum_add_distrib]
    --> ⊢ … = ∑ x ∈ range n, ∑ x_1 ∈ range n, (δ x x_1 * (ce_slack * γ x x_1) - k x x_1 * γ x x_1 - ce_G (n * n) (x * n + x_1) * γ x x_1 - ce_G (x * n + x_1) (n * n) * γ x x_1 - ∑ x_2 ∈ range n, (ce_G (x * n + x_2) (x_1 * n + x_2) * γ x x_1 - ce_Q (x_2 * n + x_1) (x_2 * n + x) * γ x x_1 - ce_Q (x_1 * n + x_2) (x * n + x_2) * γ x x_1 + ce_Q (x_2 * n + x_1) (x * n + x_2) * γ x x_1 + ce_Q (x_1 * n + x_2) (x_2 * n + x) * γ x x_1))
    refine sum_congr rfl fun a _ => sum_congr rfl fun b _ => ?_
    --> a : ℕ;  x✝¹ : a ∈ range n;  b : ℕ;  x✝ : b ∈ range n
    --> ⊢ ce_one n (k a b) a b * γ a b = δ a b * (ce_slack * γ a b) - k a b * γ a b - ce_G (n * n) (a * n + b) * γ a b - ce_G (a * n + b) (n * n) * γ a b - ∑ x ∈ range n, (ce_G (a * n + x) (b * n + x) * γ a b - ce_Q (x * n + b) (x * n + a) * γ a b - ce_Q (b * n + x) (a * n + x) * γ a b + ce_Q (x * n + b) (a * n + x) * γ a b + ce_Q (b * n + x) (x * n + a) * γ a b)
    simp only [ce_one, δ, sub_mul, sum_mul, sum_sub_distrib, sum_add_distrib, add_mul]
    split_ifs <;> ring
  have o' : ∑ i ∈ range n, ∑ j ∈ range n, ce_one n (k i j) i j * inner ℝ (m.a i m.Ψ) (m.a j m.Ψ) =
      ∑ a ∈ range n, ∑ b ∈ range n, ce_one n (k a b) a b * γ a b := rfl
  rw [o', O'] at o
  rw [P'] at P
  --> P : 0 ≤ ∑ p ∈ range n, ∑ q ∈ range n, ∑ r ∈ range n, ∑ s ∈ range n, h p q r s * Γ p q r s + ∑ p ∈ range n, ∑ q ∈ range n, ∑ r ∈ range n, ∑ s ∈ range n, ce_G (p * n + s) (r * n + q) * Γ p q r s - ∑ p ∈ range n, ∑ q ∈ range n, ∑ r ∈ range n, ∑ s ∈ range n, ce_Q (r * n + s) (p * n + q) * Γ p q r s
  rw [G'] at g1
  --> g1 : 0 ≤ ∑ a ∈ range n, ∑ b ∈ range n, ∑ t ∈ range n, ce_G (a * n + t) (b * n + t) * γ a b - ∑ p ∈ range n, ∑ q ∈ range n, ∑ r ∈ range n, ∑ s ∈ range n, ce_G (p * n + s) (r * n + q) * Γ p q r s + … + …
  rw [Q'] at q1
  have C : ce_const n = ce_G (n * n) (n * n) + ((∑ p ∈ range n, ∑ q ∈ range n, ce_Q (p * n + q) (p * n + q)) -
      (∑ p ∈ range n, ∑ q ∈ range n, ce_Q (p * n + q) (q * n + p))) + ce_slack * n := by
    simp only [ce_const, sum_sub_distrib]
  rw [C]
  --> ⊢ -(ce_G (n * n) (n * n) + (∑ p ∈ range n, ∑ q ∈ range n, ce_Q (p * n + q) (p * n + q) - ∑ p ∈ range n, ∑ q ∈ range n, ce_Q (p * n + q) (q * n + p)) + ce_slack * ↑n) ≤ …
  linarith

end BH
end
end

-- Module BeL
def BeL.Facts : Prop :=
  (((0 : ℝ) < (Numerics.«be_eps»)) ∧ (((Numerics.«be_eps») ≤ (1 : ℝ)) ∧ (((Numerics.«be_m») ≤ (Numerics.«be_M»)) ∧ ((0 : ℝ) ≤ (Numerics.«ce_slack»))))) ∧
  (∀ «i» : ℕ, «i» < (Numerics.«be_n») → ((0 : ℝ) < (Numerics.«be_a» «i»))) ∧
  (((∑ «k» ∈ Finset.range … (the rest restates the numerics in Lean)
section
noncomputable section
namespace BH
open QM Numerics MeasureTheory Real Finset

def bo (i : ℕ) : Space → ℝ := sg (be_a i) !₂[be_A i 0, be_A i 1, be_A i 2]
/-- The modes. -/
def mo (p : ℕ) (x : Space) : ℝ := ∑ i ∈ range be_n, be_C p i * bo i x

theorem on0 (a A b B : ℝ) : qm_overlap a A 0 b B 0 = exp (-(a * b / (a + b)) * (A - B) ^ 2) * √(π / (a + b)) := by
  simp [qm_overlap, qm_product, qm_expansion]

theorem on1 (a A b B : ℝ) : qm_overlap a A 1 b B 1 = exp (-(a * b / (a + b)) * (A - B) ^ 2) *
    (b * (B - A) / (a + b) * (a * (A - B) / (a + b)) + 1 / (2 * (a + b))) * √(π / (a + b)) := by
  simp [qm_overlap, qm_product, qm_expansion]

theorem sn0 (a A b B : ℝ) : qm_slopes a A 0 b B 0 = 4 * a * b * qm_overlap a A 1 b B 1 := by
  simp only [qm_slopes, Nat.cast_zero, zero_mul, zero_add, zero_sub]
  ring

theorem quad_Y (n : ℕ) (Y R : ℕ → ℕ → ℝ) (b : ℕ → ℝ) :
    ∑ k ∈ range n, ∑ l ∈ range n, (∑ i ∈ range n, Y k i * b i) * R k l * (∑ i ∈ range n, Y l i * b i) =
      ∑ i ∈ range n, ∑ j ∈ range n, (∑ k ∈ range n, Y k i * ∑ l ∈ range n, R k l * Y l j) * (b i * b j) := by
  have h1 : ∀ k, ∑ l ∈ range n, (∑ i ∈ range n, Y k i * b i) * R k l * (∑ i ∈ range n, Y l i * b i) =
      (∑ i ∈ range n, Y k i * b i) * ∑ j ∈ range n, (∑ l ∈ range n, R k l * Y l j) * b j := fun k => by
    --> k : ℕ  ⊢ … = (∑ i ∈ range n, Y k i * b i) * ∑ j ∈ range n, (∑ l ∈ range n, R k l * Y l j) * b j
    have : ∑ j ∈ range n, (∑ l ∈ range n, R k l * Y l j) * b j = ∑ l ∈ range n, R k l * ∑ j ∈ range n, Y l j * b j := by
      simp only [sum_mul, mul_sum]
      --> ⊢ ∑ x ∈ range n, ∑ i ∈ range n, R k i * Y i x * b x = ∑ x ∈ range n, ∑ i ∈ range n, R k x * (Y x i * b i)
      rw [sum_comm]
      --> ⊢ ∑ y ∈ range n, ∑ x ∈ range n, R k y * Y y x * b x = ∑ x ∈ range n, ∑ i ∈ range n, R k x * (Y x i * b i)
      exact sum_congr rfl fun _ _ => sum_congr rfl fun _ _ => by ring
    rw [this, mul_sum]
    --> ⊢ … = ∑ i ∈ range n, (∑ i ∈ range n, Y k i * b i) * (R k i * ∑ j ∈ range n, Y i j * b j)
    exact sum_congr rfl fun _ _ => by ring
  simp only [h1]
  --> ⊢ ∑ x ∈ range n, (∑ i ∈ range n, Y x i * b i) * ∑ j ∈ range n, (∑ l ∈ range n, R x l * Y l j) * b j = …
  have h2 : ∀ i j, (∑ k ∈ range n, Y k i * ∑ l ∈ range n, R k l * Y l j) * (b i * b j) =
      ∑ k ∈ range n, (Y k i * b i) * ((∑ l ∈ range n, R k l * Y l j) * b j) := fun i j => by
    --> i j : ℕ  ⊢ … = ∑ k ∈ range n, Y k i * b i * ((∑ l ∈ range n, R k l * Y l j) * b j)
    rw [sum_mul]; /-> ⊢ ∑ i_1 ∈ range n, (Y i_1 i * ∑ l ∈ range n, R i_1 l * Y l j) * (b i * b j) = … -/ exact sum_congr rfl fun _ _ => by ring
  simp only [h2]
  --> ⊢ … = ∑ x ∈ range n, ∑ x_1 ∈ range n, ∑ k ∈ range n, Y k x * b x * ((∑ l ∈ range n, R k l * Y l x_1) * b x_1)
  rw [sum_congr rfl fun i _ => sum_comm, sum_comm]
  --> ⊢ … = ∑ y ∈ range n, ∑ x ∈ range n, ∑ x_1 ∈ range n, Y y x * b x * ((∑ l ∈ range n, R y l * Y l x_1) * b x_1)
  exact sum_congr rfl fun k _ => by rw [sum_mul_sum]

variable (pos : ∀ i < be_n, 0 < be_a i)
include pos

theorem bo_trial {i : ℕ} (hi : i < be_n) : Trial (bo i) := by
  have := pos i hi
  --> this : 0 < be_a i
  unfold bo sg; /-> ⊢ Trial (gto (be_a i) !₂[be_A i 0, be_A i 1, be_A i 2] ![0, 0, 0]) -/ fun_prop

theorem bo_overlap {i j : ℕ} (hi : i < be_n) (hj : j < be_n) : ∫ x, bo i x * bo j x = be_s i j := by
  have a := pos i hi
  --> a : 0 < be_a i
  have b := pos j hj
  --> b : 0 < be_a j
  simp only [bo, sg]
  --> ⊢ ∫ (x : Space), gto (be_a i) !₂[be_A i 0, be_A i 1, be_A i 2] ![0, 0, 0] x * gto (be_a j) !₂[be_A j 0, be_A j 1, be_A j 2] ![0, 0, 0] x = be_s i j
  rw [gto_overlap (by positivity)]
  --> ⊢ ∏ k, qm_overlap (be_a i) (!₂[be_A i 0, be_A i 1, be_A i 2].ofLp k) (![0, 0, 0] k) (be_a j) (!₂[be_A j 0, be_A j 1, be_A j 2].ofLp k) (![0, 0, 0] k) = be_s i j
  simp only [Fin.prod_univ_three, Matrix.cons_val_zero, Matrix.cons_val_one, Matrix.cons_val, on0, be_s, be_K, pa_K]
  have e (c x y z : ℝ) : exp (c * (x ^ 2 + y ^ 2 + z ^ 2)) = exp (c * x ^ 2) * exp (c * y ^ 2) * exp (c * z ^ 2) := by
    rw [← exp_add, ← exp_add]; congr 1; /-> ⊢ c * (x ^ 2 + y ^ 2 + z ^ 2) = c * x ^ 2 + c * y ^ 2 + c * z ^ 2 -/ ring
  rw [e]
  simp
  ring

theorem bo_energy {i j : ℕ} (hi : i < be_n) (hj : j < be_n) : form₁ (fun x => -4 / ‖x - 0‖) (bo i) (bo j) = be_h i j := by
  have a := pos i hi
  --> a : 0 < be_a i
  have b := pos j hj
  --> b : 0 < be_a j
  have t1 := bo_trial pos hi
  --> t1 : Trial (bo i)
  have t2 := bo_trial pos hj
  --> t2 : Trial (bo j)
  rw [form₁_eq (by fun_prop) t1 t2]
  --> ⊢ ∑ k, (∫ (x : Space), pd (unit k) (bo i) x * pd (unit k) (bo j) x) / 2 + ∫ (x : Space), -4 / ‖x - 0‖ * (bo i x * bo j x) = be_h i j
  have v : ∫ x, -4 / ‖x - 0‖ * (bo i x * bo j x) = -4 * ∫ x, 1 / ‖x - 0‖ * (bo i x * bo j x) := by
    rw [← integral_const_mul]; congr 1 with x; /-> x : Space  ⊢ -4 / ‖x - 0‖ * (bo i x * bo j x) = -4 * (1 / ‖x - 0‖ * (bo i x * bo j x)) -/ ring
  rw [v]
  --> ⊢ … + -4 * ∫ (x : Space), 1 / ‖x - 0‖ * (bo i x * bo j x) = be_h i j
  simp only [bo, sg]
  --> ⊢ ∑ k, (∫ (x : Space), pd (unit k) (gto (be_a i) !₂[be_A i 0, be_A i 1, be_A i 2] ![0, 0, 0]) x * pd (unit k) (gto (be_a j) !₂[be_A j 0, be_A j 1, be_A j 2] ![0, 0, 0]) x) / 2 + -4 * ∫ (x : Space), 1 / ‖x - 0‖ * (gto (be_a i) !₂[be_A i 0, be_A i 1, be_A i 2] ![0, 0, 0] x * gto (be_a j) !₂[be_A j 0, be_A j 1, be_A j 2] ![0, 0, 0] x) = be_h i j
  rw [gto_coulomb (by positivity)]
  --> ⊢ … + -4 * (2 * π / (be_a i + be_a j) * hermiteSum (be_a i) !₂[be_A i 0, be_A i 1, be_A i 2] ![0, 0, 0] (be_a j) !₂[be_A j 0, be_A j 1, be_A j 2] ![0, 0, 0] fun t => hermiteCoulomb 0 (be_a i + be_a j) t (productCentre (be_a i) !₂[be_A i 0, be_A i 1, be_A i 2] (be_a j) !₂[be_A j 0, be_A j 1, be_A j 2] - 0)) = be_h i j
  simp only [gto_slopes (show 0 < be_a i + be_a j by positivity)]
  --> ⊢ ∑ x, (∏ x_1, if x_1 = x then qm_slopes (be_a i) (![be_A i 0, be_A i 1, be_A i 2] x_1) (![0, 0, 0] x_1) (be_a j) (![be_A j 0, be_A j 1, be_A j 2] x_1) (![0, 0, 0] x_1) else qm_overlap (be_a i) (![be_A i 0, be_A i 1, be_A i 2] x_1) (![0, 0, 0] x_1) (be_a j) (![be_A j 0, be_A j 1, be_A j 2] x_1) (![0, 0, 0] x_1)) / 2 + … = be_h i j
  have e (c x y z : ℝ) : exp (c * (x ^ 2 + y ^ 2 + z ^ 2)) = exp (c * x ^ 2) * (exp (c * y ^ 2) * exp (c * z ^ 2)) := by
    rw [← exp_add, ← exp_add]; congr 1; /-> ⊢ c * (x ^ 2 + y ^ 2 + z ^ 2) = c * x ^ 2 + (c * y ^ 2 + c * z ^ 2) -/ ring
  simp only [Fin.sum_univ_three, Fin.prod_univ_three, Matrix.cons_val_zero, Matrix.cons_val_one, Matrix.cons_val, sn0, on0, on1,
    hermiteSum, add_zero, zero_add, range_one, sum_singleton, qp0, hermiteCoulomb_zero, productCentre, sub_zero,
    be_h, be_s, be_K, pa_K, be_P, e]
  have : be_a i + be_a j ≠ 0 := by positivity
  simp
  field_simp
  ring

theorem mo_trial (p : ℕ) : Trial (mo p) := Trial.sum _ fun i hi => (bo_trial pos (mem_range.1 hi)).const_mul _

theorem mo_overlap (p q : ℕ) : ∫ x, mo p x * mo q x = be_S p q := by
  have h := integral_sum_mul_sum (μ := volume) (range be_n) (range be_n) (be_C p) (be_C q) (u := bo) (w := bo) fun i hi j hj => by
    --> i : ℕ;  hi : i ∈ range be_n;  j : ℕ;  hj : j ∈ range be_n
    --> ⊢ Integrable (fun x => bo i x * bo j x) volume
    have := (bo_trial pos (mem_range.1 hi)).rapid; have := (bo_trial pos (mem_range.1 hj)).rapid
    --> this✝ : Rapid (bo i);  this : Rapid (bo j)
    exact Rapid.integrable (by fun_prop)
  --> h : ∫ (x : Space), (∑ i ∈ range be_n, be_C p i * bo i x) * ∑ j ∈ range be_n, be_C q j * bo j x = ∑ i ∈ range be_n, ∑ j ∈ range be_n, (be_C p i * ∫ (x : Space), bo i x * bo j x) * be_C q j
  rw [be_S]
  --> ⊢ ∫ (x : Space), mo p x * mo q x = ∑ i ∈ range be_n, ∑ j ∈ range be_n, be_C p i * be_s i j * be_C q j
  refine h.trans (sum_congr rfl fun i hi => sum_congr rfl fun j hj => ?_)
  --> i : ℕ;  hi : i ∈ range be_n;  j : ℕ;  hj : j ∈ range be_n
  --> ⊢ (be_C p i * ∫ (x : Space), bo i x * bo j x) * be_C q j = be_C p i * be_s i j * be_C q j
  rw [bo_overlap pos (mem_range.1 hi) (mem_range.1 hj)]

theorem mo_energy (p q : ℕ) : be_e * (∫ x, mo p x * mo q x) - form₁ (fun x => -4 / ‖x - 0‖) (mo p) (mo q) = be_B p q := by
  have h := form₁_sum_sum (V := fun x : Space => -4 / ‖x - 0‖) (by fun_prop) (range be_n) (range be_n) (be_C p) (be_C q) (u := bo) (w := bo)
    (fun i hi => bo_trial pos (mem_range.1 hi)) fun i hi => bo_trial pos (mem_range.1 hi)
  --> h : (form₁ (fun x => -4 / ‖x - 0‖) (fun x => ∑ i ∈ range be_n, be_C p i * bo i x) fun x => ∑ j ∈ range be_n, be_C q j * bo j x) = ∑ i ∈ range be_n, ∑ j ∈ range be_n, be_C p i * form₁ (fun x => -4 / ‖x - 0‖) (bo i) (bo j) * be_C q j
  rw [be_B, mo_overlap pos]
  --> ⊢ be_e * be_S p q - … = be_e * be_S p q - ∑ i ∈ range be_n, ∑ j ∈ range be_n, be_C p i * be_h i j * be_C q j
  congr 1
  --> ⊢ form₁ (fun x => -4 / ‖x - 0‖) (mo p) (mo q) = ∑ i ∈ range be_n, ∑ j ∈ range be_n, be_C p i * be_h i j * be_C q j
  refine h.trans (sum_congr rfl fun i hi => sum_congr rfl fun j hj => ?_)
  --> i : ℕ;  hi : i ∈ range be_n;  j : ℕ;  hj : j ∈ range be_n
  --> ⊢ be_C p i * form₁ (fun x => -4 / ‖x - 0‖) (bo i) (bo j) * be_C q j = be_C p i * be_h i j * be_C q j
  rw [bo_energy pos (mem_range.1 hi) (mem_range.1 hj)]

theorem mo_dist (a b c d : ℕ) (ha : a < be_M) (hb : b < be_M) (hc : c < be_M) (hd : d < be_M) :
    ∫ x, ∫ y, mo a x * mo c x * (mo b y * mo d y) * ‖x - y‖ = be_R (a * be_M + c) (b * be_M + d) := by
  have dmM {p q : ℕ} (hq : q < be_M) := dm (n := be_M) (p := p) (q := q) hq
  --> dmM : ∀ {p q : ℕ}, q < be_M → (p * be_M + q) / be_M = p ∧ (p * be_M + q) % be_M = q
  have hn : ∀ u ∈ range be_nn, u / be_n < be_n ∧ u % be_n < be_n := fun u hu => by
    --> u : ℕ;  hu : u ∈ range be_nn  ⊢ u / be_n < be_n ∧ u % be_n < be_n
    have : u < be_n * be_n := mem_range.1 hu
    have h0 : 0 < be_n := by by_contra h; simp at h; /-> h : be_n = 0  ⊢ False -/ simp [h] at this
    exact ⟨(Nat.div_lt_iff_lt_mul h0).2 this, Nat.mod_lt _ h0⟩
  have prod (a c : ℕ) (hc : c < be_M) (x : Space) : mo a x * mo c x =
      ∑ u ∈ range be_nn, be_D (a * be_M + c) u * (bo (u / be_n) x * bo (u % be_n) x) := by
    simp only [be_D, (dmM hc).1, (dmM hc).2]
    --> ⊢ mo a x * mo c x = ∑ x_1 ∈ range be_nn, be_C a (x_1 / be_n) * be_C c (x_1 % be_n) * (bo (x_1 / be_n) x * bo (x_1 % be_n) x)
    have := sum_range_div_mod be_n be_n fun i j => be_C a i * be_C c j * (bo i x * bo j x)
    --> this : ∑ p ∈ range (be_n * be_n), be_C a (p / be_n) * be_C c (p % be_n) * (bo (p / be_n) x * bo (p % be_n) x) = ∑ i ∈ range be_n, ∑ j ∈ range be_n, be_C a i * be_C c j * (bo i x * bo j x)
    rw [be_nn, this, mo, mo, sum_mul_sum]
    --> ⊢ ∑ i ∈ range be_n, ∑ j ∈ range be_n, be_C a i * bo i x * (be_C c j * bo j x) = ∑ i ∈ range be_n, ∑ j ∈ range be_n, be_C a i * be_C c j * (bo i x * bo j x)
    exact sum_congr rfl fun i _ => sum_congr rfl fun j _ => by ring
  have rap : ∀ u ∈ range be_nn, Rapid fun x => bo (u / be_n) x * bo (u % be_n) x := fun u hu => by
    --> u : ℕ;  hu : u ∈ range be_nn  ⊢ Rapid fun x => bo (u / be_n) x * bo (u % be_n) x
    have := (bo_trial pos (hn u hu).1).rapid; have := (bo_trial pos (hn u hu).2).rapid
    --> this✝ : Rapid (bo (u / be_n));  this : Rapid (bo (u % be_n))
    fun_prop
  simp only [prod a c hc, prod b d hd]
  --> ⊢ ∫ (x : Space) (y : Space), ((∑ u ∈ range be_nn, be_D (a * be_M + c) u * (bo (u / be_n) x * bo (u % be_n) x)) * ∑ u ∈ range be_nn, be_D (b * be_M + d) u * (bo (u / be_n) y * bo (u % be_n) y)) * ‖x - y‖ = be_R (a * be_M + c) (b * be_M + d)
  rw [interaction_sum_sum (K := fun x : Space => ‖x‖) (by fun_prop) _ _ _ _ rap rap, be_R]
  --> ⊢ ∑ i ∈ range be_nn, be_D (a * be_M + c) i * ∑ j ∈ range be_nn, be_D (b * be_M + d) j * ∫ (x : Space) (y : Space), bo (i / be_n) x * bo (i % be_n) x * (bo (j / be_n) y * bo (j % be_n) y) * ‖x - y‖ = ∑ v ∈ range be_nn, be_H (a * be_M + c) v * be_D (b * be_M + d) v
  simp only [be_H, sum_mul]
  --> ⊢ … = ∑ v ∈ range be_nn, ∑ i ∈ range be_nn, be_D (a * be_M + c) i * be_G i v * be_D (b * be_M + d) v
  rw [sum_comm]
  --> ⊢ … = ∑ y ∈ range be_nn, ∑ x ∈ range be_nn, be_D (a * be_M + c) y * be_G y x * be_D (b * be_M + d) x
  refine sum_congr rfl fun u hu => ?_
  --> u : ℕ;  hu : u ∈ range be_nn
  --> ⊢ be_D (a * be_M + c) u * ∑ j ∈ range be_nn, be_D (b * be_M + d) j * ∫ (x : Space) (y : Space), bo (u / be_n) x * bo (u % be_n) x * (bo (j / be_n) y * bo (j % be_n) y) * ‖x - y‖ = ∑ x ∈ range be_nn, be_D (a * be_M + c) u * be_G u x * be_D (b * be_M + d) x
  rw [mul_sum]
  --> ⊢ ∑ i ∈ range be_nn, be_D (a * be_M + c) u * (be_D (b * be_M + d) i * ∫ (x : Space) (y : Space), bo (u / be_n) x * bo (u % be_n) x * (bo (i / be_n) y * bo (i % be_n) y) * ‖x - y‖) = …
  refine sum_congr rfl fun v hv => ?_
  --> v : ℕ;  hv : v ∈ range be_nn
  --> ⊢ be_D (a * be_M + c) u * (be_D (b * be_M + d) v * ∫ (x : Space) (y : Space), bo (u / be_n) x * bo (u % be_n) x * (bo (v / be_n) y * bo (v % be_n) y) * ‖x - y‖) = be_D (a * be_M + c) u * be_G u v * be_D (b * be_M + d) v
  have := sg_dist (A := !₂[be_A (u / be_n) 0, be_A (u / be_n) 1, be_A (u / be_n) 2])
    (B := !₂[be_A (u % be_n) 0, be_A (u % be_n) 1, be_A (u % be_n) 2])
    (C := !₂[be_A (v / be_n) 0, be_A (v / be_n) 1, be_A (v / be_n) 2])
    (D := !₂[be_A (v % be_n) 0, be_A (v % be_n) 1, be_A (v % be_n) 2])
    (pos _ (hn u hu).1) (pos _ (hn u hu).2) (pos _ (hn v hv).1) (pos _ (hn v hv).2)
  simp only [bo]
  rw [this, be_G, be_K, be_K, be_P, be_P, be_P, be_P, be_P, be_P]
  simp
  ring

/-- A lower bound on the repulsion, of finite rank. -/
theorem pair_bound (u : Config 2 → ℝ) (hu : Test u) : ∑ i ∈ range be_MM, ∑ j ∈ range be_MM, be_F i j *
    ((∫ y, mo (i / be_M) (y 0) * mo (i % be_M) (y 1) * u y) * ∫ y, mo (j / be_M) (y 0) * mo (j % be_M) (y 1) * u y) ≤
      ∫ y : Config 2, 1 / ‖y 0 - y 1‖ * u y ^ 2 := by
  have hM : ∀ i ∈ range be_MM, i / be_M < be_M ∧ i % be_M < be_M := fun u hu => by
    --> hu✝ : Test u✝;  u : ℕ;  hu : u ∈ range be_MM  ⊢ u / be_M < be_M ∧ u % be_M < be_M
    have : u < be_M * be_M := mem_range.1 hu
    have h0 : 0 < be_M := by by_contra h; simp at h; /-> h : be_M = 0  ⊢ False -/ simp [h] at this
    exact ⟨(Nat.div_lt_iff_lt_mul h0).2 this, Nat.mod_lt _ h0⟩
  have ur := hu.rapid
  --> ur : Rapid u
  have r (p : ℕ) := (mo_trial pos p).rapid
  --> r : ∀ (p : ℕ), Rapid (mo p)
  have rg (i : ℕ) : Rapid fun y : Config 2 => mo (i / be_M) (y 0) * mo (i % be_M) (y 1) := by
    have := r (i / be_M); have := r (i % be_M)
    --> this✝ : Rapid (mo (i / be_M));  this : Rapid (mo (i % be_M))
    fun_prop
  have wR : Weight fun y : Config 2 => ‖y 0 - y 1‖ := by fun_prop
  have wV : Weight fun y : Config 2 => 1 / ‖y 0 - y 1‖ := by fun_prop
  have ig (i j : ℕ) : Integrable fun y : Config 2 => (1 / ‖y 0 - y 1‖)⁻¹ *
      (mo (i / be_M) (y 0) * mo (i % be_M) (y 1) * (mo (j / be_M) (y 0) * mo (j % be_M) (y 1))) := by
    have := rg i; have := rg j
    --> this✝ : Rapid fun y => mo (i / be_M) (y 0) * mo (i % be_M) (y 1)
    --> this : Rapid fun y => mo (j / be_M) (y 0) * mo (j % be_M) (y 1)
    simp only [one_div, inv_inv]
    --> ⊢ Integrable (fun y => ‖y 0 - y 1‖ * …) volume
    exact (wR.mul_rapid (by fun_prop)).integrable
  let b : ℕ → ℝ := fun i => ∫ y, mo (i / be_M) (y 0) * mo (i % be_M) (y 1) * u y
  let c : ℕ → ℝ := fun k => ∑ i ∈ range be_MM, be_Y k i * b i
  have key := bazley (n := be_MM) (W := fun y : Config 2 => 1 / ‖y 0 - y 1‖) (f := u)
    (g := fun i y => mo (i / be_M) (y 0) * mo (i % be_M) (y 1))
    (by filter_upwards [ae_distinct (N := 2)] with y hy
        --> y : Config 2;  hy : ∀ (i j : Fin 2), i ≠ j → y i ≠ y j  ⊢ 0 < 1 / ‖y 0 - y 1‖
        have := norm_sub_pos_iff.2 (hy 0 1 (by simp))
        --> this : 0 < ‖y 0 - y 1‖
        positivity)
    (wV.mul_rapid (ur.pow 2)).integrable (fun i _ => by have := rg i; exact Rapid.integrable (by fun_prop)) (fun i _ j _ => ig i j) c
  --> key : (2 * ∑ i ∈ range be_MM, c i * ∫ (x : Config 2), mo (i / be_M) (x 0) * mo (i % be_M) (x 1) * u x) - quad be_MM (fun i j => ∫ (x : Config 2), (1 / ‖x 0 - x 1‖)⁻¹ * (mo (i / be_M) (x 0) * mo (i % be_M) (x 1) * (mo (j / be_M) (x 0) * mo (j % be_M) (x 1)))) c ≤ ∫ (x : Config 2), 1 / ‖x 0 - x 1‖ * u x ^ 2
  have gram : ∀ i ∈ range be_MM, ∀ j ∈ range be_MM, ∫ y : Config 2, (1 / ‖y 0 - y 1‖)⁻¹ *
      (mo (i / be_M) (y 0) * mo (i % be_M) (y 1) * (mo (j / be_M) (y 0) * mo (j % be_M) (y 1))) = be_r i j := fun i hi j hj => by
    --> i : ℕ;  hi : i ∈ range be_MM;  j : ℕ;  hj : j ∈ range be_MM
    --> ⊢ ∫ (y : Config 2), (1 / ‖y 0 - y 1‖)⁻¹ * (… * (mo (j / be_M) (y 0) * mo (j % be_M) (y 1))) = be_r i j
    rw [(integral_two_particles (ig i j)).1, be_r, ← mo_dist pos _ _ _ _ (hM i hi).1 (hM i hi).2 (hM j hj).1 (hM j hj).2]
    --> ⊢ ∫ (y : Space) (z : Space), (1 / ‖![y, z] 0 - ![y, z] 1‖)⁻¹ * (mo (i / be_M) (![y, z] 0) * mo (i % be_M) (![y, z] 1) * (mo (j / be_M) (![y, z] 0) * mo (j % be_M) (![y, z] 1))) = ∫ (x : Space) (y : Space), mo (i / be_M) x * mo (j / be_M) x * (mo (i % be_M) y * mo (j % be_M) y) * ‖x - y‖
    congr 1 with x; congr 1 with y
    --> x y : Space
    --> ⊢ (1 / ‖![x, y] 0 - ![x, y] 1‖)⁻¹ * (mo (i / be_M) (![x, y] 0) * mo (i % be_M) (![x, y] 1) * (mo (j / be_M) (![x, y] 0) * mo (j % be_M) (![x, y] 1))) = …
    simp
    --> ⊢ ‖x - y‖ * (mo (i / be_M) x * mo (i % be_M) y * (mo (j / be_M) x * mo (j % be_M) y)) = …
    ring
  refine le_trans (le_of_eq ?_) key
  --> ⊢ … = (2 * ∑ i ∈ range be_MM, c i * ∫ (x : Config 2), mo (i / be_M) (x 0) * mo (i % be_M) (x 1) * u x) - quad be_MM (fun i j => ∫ (x : Config 2), (1 / ‖x 0 - x 1‖)⁻¹ * (mo (i / be_M) (x 0) * mo (i % be_M) (x 1) * (mo (j / be_M) (x 0) * mo (j % be_M) (x 1)))) c
  have quadE : quad be_MM (fun i j => ∫ y : Config 2, (1 / ‖y 0 - y 1‖)⁻¹ *
      (mo (i / be_M) (y 0) * mo (i % be_M) (y 1) * (mo (j / be_M) (y 0) * mo (j % be_M) (y 1)))) c =
      ∑ i ∈ range be_MM, ∑ j ∈ range be_MM, (∑ k ∈ range be_MM, be_Y k i * be_Z k j) * (b i * b j) := by
    have e1 : quad be_MM (fun i j => ∫ y : Config 2, (1 / ‖y 0 - y 1‖)⁻¹ *
      (mo (i / be_M) (y 0) * mo (i % be_M) (y 1) * (mo (j / be_M) (y 0) * mo (j % be_M) (y 1)))) c =
      ∑ k ∈ range be_MM, ∑ l ∈ range be_MM, c k * be_r k l * c l :=
      sum_congr rfl fun k hk => sum_congr rfl fun l hl => by beta_reduce; /-> k : ℕ;  hk : k ∈ range be_MM;  l : ℕ;  hl : l ∈ range be_MM  ⊢ (c k * ∫ (y : Config 2), (1 / ‖y 0 - y 1‖)⁻¹ * (mo (k / be_M) (y 0) * mo (k % be_M) (y 1) * (mo (l / be_M) (y 0) * mo (l % be_M) (y 1)))) * c l = c k * be_r k l * c l -/ rw [gram k hk l hl]
    rw [e1]
    --> ⊢ ∑ k ∈ range be_MM, ∑ l ∈ range be_MM, c k * be_r k l * c l = …
    exact quad_Y be_MM be_Y be_r b
  rw [quadE]
  --> ⊢ … = … - ∑ i ∈ range be_MM, ∑ j ∈ range be_MM, (∑ k ∈ range be_MM, be_Y k i * be_Z k j) * (b i * b j)
  have lin : 2 * ∑ i ∈ range be_MM, c i * b i = ∑ i ∈ range be_MM, ∑ j ∈ range be_MM, 2 * be_Y i j * (b i * b j) := by
    simp only [c, mul_sum, sum_mul]
    --> ⊢ ∑ x ∈ range be_MM, ∑ i ∈ range be_MM, 2 * (be_Y x i * b i * b x) = …
    exact sum_congr rfl fun i _ => sum_congr rfl fun j _ => by ring
  change _ = 2 * ∑ i ∈ range be_MM, c i * b i - _
  --> ⊢ … = 2 * ∑ i ∈ range be_MM, c i * b i - …
  rw [lin]
  --> ⊢ … = ∑ i ∈ range be_MM, ∑ j ∈ range be_MM, 2 * be_Y i j * (b i * b j) - …
  simp only [← sum_sub_distrib]
  --> ⊢ … = ∑ x ∈ range be_MM, ∑ x_1 ∈ range be_MM, (2 * be_Y x x_1 * (b x * b x_1) - (∑ k ∈ range be_MM, be_Y k x * be_Z k x_1) * (b x * b x_1))
  exact sum_congr rfl fun i _ => sum_congr rfl fun j _ => by rw [be_F]; /-> i : ℕ;  x✝¹ : i ∈ range be_MM;  j : ℕ;  x✝ : j ∈ range be_MM  ⊢ (2 * be_Y i j - ∑ k ∈ range be_MM, be_Y k i * be_Z k j) * … = 2 * be_Y i j * (b i * b j) - (∑ k ∈ range be_MM, be_Y k i * be_Z k j) * (b i * b j) -/ ring

end BH
end
end

-- Module BeF
section
noncomputable section
namespace BH
open QM Numerics MeasureTheory Real Finset

theorem evenodd (M : ℕ) (g : ℕ → ℝ) : ∑ p ∈ range (2 * M), g p = ∑ s ∈ range 2, ∑ a ∈ range M, g (2 * a + s) := by
  have := sum_range_div_mod M 2 fun a s => g (2 * a + s)
  --> this : ∑ p ∈ range (M * 2), g (2 * (p / 2) + p % 2) = ∑ i ∈ range M, ∑ j ∈ range 2, g (2 * i + j)
  rw [mul_comm, sum_comm, ← this]
  --> ⊢ ∑ p ∈ range (M * 2), g p = ∑ p ∈ range (M * 2), g (2 * (p / 2) + p % 2)
  exact sum_congr rfl fun p _ => by congr 1; /-> p : ℕ;  x✝ : p ∈ range (M * 2)  ⊢ p = 2 * (p / 2) + p % 2 -/ omega

theorem eo {a s : ℕ} (hs : s ∈ range 2) : (2 * a + s) / 2 = a ∧ (2 * a + s) % 2 = s := by
  have := mem_range.1 hs
  omega

structure BeFacts : Prop where
  eps : 0 < be_eps
  eps1 : be_eps ≤ 1
  mM : be_m ≤ be_M
  slack : 0 ≤ ce_slack
  a : ∀ i < be_n, 0 < be_a i
  eta : ∑ k ∈ range be_sh, ((k : ℝ) + 1) ^ 2 * (be_e + (4 / ((k : ℝ) + 1)) ^ 2 / 2) - ∑ i ∈ range be_m, be_B i i ≤ be_eta
  gram : psd be_m fun p q => (if p = q then 1 else 0) - be_S p q
  spin : psd be_N fun p q => (if p = q then 1 else 0) - (if p % 2 = q % 2 then be_S (p / 2) (q / 2) else 0)
  G : psd (be_N * be_N + 1) ce_G
  Q : psd (be_N * be_N) ce_Q
  two : psd (be_N * be_N) fun i j => (be_z (i / be_N) (i % be_N) (j / be_N) (j % be_N) - be_z (i % be_N) (i / be_N) (j / be_N) (j % be_N) -
      be_z (i / be_N) (i % be_N) (j % be_N) (j / be_N) + be_z (i % be_N) (i / be_N) (j % be_N) (j / be_N)) / 4 +
      ce_pair (i / be_N) (i % be_N) (j / be_N) (j % be_N)
  one : psd be_N fun a b => ce_one be_N (be_k a b) a b

variable (h : BeFacts)
include h

/-- One electron of beryllium. -/
theorem shells {u : Space → ℝ} (hu : Test u) : (be_e - (1 + 1 / be_eps) * be_eta) * ∫ x, u x ^ 2 ≤
    form₁ (fun x => -4 / ‖x - 0‖) u u +
      ∑ i ∈ range be_m, ∑ j ∈ range be_m, (1 + be_eps) * be_B i j * ((∫ x, mo i x * u x) * ∫ x, mo j x * u x) := by
  have four : (0 : ℝ) < 4 := by norm_num
  have e : bohrLevel 4 be_sh = be_e := by rw [bohrLevel, be_e]
  have hq : ∀ q ∈ hydrogenShells be_sh, q.2.2 + q.1 < be_sh := fun q hq => (mem_filter.1 hq).2.2
  refine replace (Q := hydrogenShells be_sh) (δ := fun q => bohrLevel 4 be_sh - bohrLevel 4 (q.2.2 + q.1))
    (φ := fun q x => hydrogenState 4 q (x - 0)) (by fun_prop) (fun q hq' => ?_) (fun q hq' => ?_) (fun q hq' => ?_) (fun u hu => ?_)
    (fun k _ => mo_trial h.a k) (fun c => ?_) (fun i _ j _ => (mo_energy h.a i j).symm) ?_ h.eps h.eps1 hu
  --> q : ℕ × ℤ × ℕ;  hq' : q ∈ hydrogenShells be_sh  ⊢ 0 ≤ bohrLevel 4 be_sh - bohrLevel 4 (q.2.2 + q.1)
  · have := hq q hq'
    --> this : q.2.2 + q.1 < be_sh
    rw [sub_nonneg, bohrLevel, bohrLevel]
    --> ⊢ -(4 / (↑(q.2.2 + q.1) + 1)) ^ 2 / 2 ≤ -(4 / (↑be_sh + 1)) ^ 2 / 2
    have : ((q.2.2 + q.1 : ℕ) : ℝ) + 1 ≤ (be_sh : ℝ) + 1 := by gcongr
    have : (4 / ((be_sh : ℝ) + 1)) ^ 2 ≤ (4 / (((q.2.2 + q.1 : ℕ) : ℝ) + 1)) ^ 2 := by gcongr
    linarith
  --> q : ℕ × ℤ × ℕ;  hq' : q ∈ hydrogenShells be_sh  ⊢ Trial fun x => hydrogenState 4 q (x - 0)
  · simpa only [sub_zero] using trial_hydrogenState four hq'
  --> q : ℕ × ℤ × ℕ;  hq' : q ∈ hydrogenShells be_sh  ⊢ ∫ (x : Space), hydrogenState 4 q (x - 0) ^ 2 = 1
  · have := hydrogenState_orthonormal four hq' hq'
    --> this : ∫ (x : Space), hydrogenState 4 q x * hydrogenState 4 q x = if q = q then 1 else 0
    simp only [if_true] at this
    --> this : ∫ (x : Space), hydrogenState 4 q x * hydrogenState 4 q x = 1
    simp only [sub_zero, sq]; /-> ⊢ ∫ (x : Space), hydrogenState 4 q x * hydrogenState 4 q x = 1 -/ exact this
  --> hu✝ : Test u✝
  --> ⊢ (be_e * ∫ (x : Space), u x ^ 2) - ∑ q ∈ hydrogenShells be_sh, (bohrLevel 4 be_sh - bohrLevel 4 (q.2.2 + q.1)) * (∫ (x : Space), hydrogenState 4 q (x - 0) * u x) ^ 2 ≤ form₁ (fun x => -4 / ‖x - 0‖) u u
  · have := hydrogen_shells four 0 be_sh hu
    --> this : (bohrLevel 4 be_sh * ∫ (x : Space), u x ^ 2) - ∑ q ∈ hydrogenShells be_sh, (bohrLevel 4 be_sh - bohrLevel 4 (q.2.2 + q.1)) * (∫ (x : Space), hydrogenState 4 q (x - 0) * u x) ^ 2 ≤ form₁ (fun x => -4 / ‖x - 0‖) u u
    rw [e] at this
    --> this : (be_e * ∫ (x : Space), u x ^ 2) - ∑ q ∈ hydrogenShells be_sh, (be_e - bohrLevel 4 (q.2.2 + q.1)) * … ≤ form₁ (fun x => -4 / ‖x - 0‖) u u
    simpa only [e] using this
  --> c : ℕ → ℝ
  --> ⊢ ∑ i ∈ range be_m, ∑ j ∈ range be_m, (c i * ∫ (x : Space), mo i x * mo j x) * c j ≤ ∑ i ∈ range be_m, c i ^ 2
  · have := h.gram c
    have key : ∑ i ∈ range be_m, ∑ j ∈ range be_m, c i * ((if i = j then 1 else 0) - be_S i j) * c j =
        ∑ i ∈ range be_m, c i ^ 2 - ∑ i ∈ range be_m, ∑ j ∈ range be_m, c i * be_S i j * c j := by
      rw [← sum_sub_distrib]
      --> ⊢ … = ∑ x ∈ range be_m, (c x ^ 2 - ∑ j ∈ range be_m, c x * be_S x j * c j)
      refine sum_congr rfl fun i hi => ?_
      --> i : ℕ;  hi : i ∈ range be_m  ⊢ … = c i ^ 2 - ∑ j ∈ range be_m, c i * be_S i j * c j
      have : c i ^ 2 = ∑ j ∈ range be_m, c i * (if i = j then 1 else 0) * c j := by
        simp [mem_range.1 hi, sq]
      rw [this, ← sum_sub_distrib]
      --> ⊢ … = ∑ x ∈ range be_m, ((c i * if i = x then 1 else 0) * c x - c i * be_S i x * c x)
      exact sum_congr rfl fun j _ => by ring
    rw [key] at this
    --> this : 0 ≤ ∑ i ∈ range be_m, c i ^ 2 - ∑ i ∈ range be_m, ∑ j ∈ range be_m, c i * be_S i j * c j
    simp only [mo_overlap h.a]
    --> ⊢ ∑ x ∈ range be_m, ∑ x_1 ∈ range be_m, c x * be_S x x_1 * c x_1 ≤ ∑ i ∈ range be_m, c i ^ 2
    linarith
  --> ⊢ ∑ q ∈ hydrogenShells be_sh, (bohrLevel 4 be_sh - bohrLevel 4 (q.2.2 + q.1)) - ∑ i ∈ range be_m, be_B i i ≤ be_eta
  · refine le_trans (le_of_eq ?_) h.eta
    --> ⊢ … = ∑ k ∈ range be_sh, (↑k + 1) ^ 2 * (be_e + (4 / (↑k + 1)) ^ 2 / 2) - ∑ i ∈ range be_m, be_B i i
    congr 1
    --> ⊢ ∑ q ∈ hydrogenShells be_sh, (bohrLevel 4 be_sh - bohrLevel 4 (q.2.2 + q.1)) = ∑ k ∈ range be_sh, (↑k + 1) ^ 2 * (be_e + (4 / (↑k + 1)) ^ 2 / 2)
    have count := sum_hydrogenShells be_sh fun q => bohrLevel 4 be_sh - bohrLevel 4 (q.2.2 + q.1)
    --> count : ∑ q ∈ hydrogenShells be_sh, (bohrLevel 4 be_sh - bohrLevel 4 (q.2.2 + q.1)) = ∑ l ∈ range be_sh, ∑ k ∈ range (2 * l + 1), ∑ j ∈ range (be_sh - l), (bohrLevel 4 be_sh - bohrLevel 4 ((l, ↑k - ↑l, j).2.2 + (l, ↑k - ↑l, j).1))
    rw [count]
    --> ⊢ ∑ l ∈ range be_sh, ∑ k ∈ range (2 * l + 1), ∑ j ∈ range (be_sh - l), (bohrLevel 4 be_sh - bohrLevel 4 ((l, ↑k - ↑l, j).2.2 + (l, ↑k - ↑l, j).1)) = …
    simp only [sum_const, card_range, nsmul_eq_mul]
    --> ⊢ ∑ x ∈ range be_sh, ↑(2 * x + 1) * ∑ x_1 ∈ range (be_sh - x), (bohrLevel 4 be_sh - bohrLevel 4 (x_1 + x)) = …
    have gen : ∀ n : ℕ, ∀ f : ℕ → ℝ, ∑ l ∈ range n, ((2 * l + 1 : ℕ) : ℝ) * ∑ j ∈ range (n - l), f (j + l) =
        ∑ k ∈ range n, ((k : ℝ) + 1) ^ 2 * f k := by
      intro n f
      --> n : ℕ;  f : ℕ → ℝ
      induction n with
      --> ⊢ ∑ l ∈ range 0, ↑(2 * l + 1) * ∑ j ∈ range (0 - l), f (j + l) = ∑ k ∈ range 0, (↑k + 1) ^ 2 * f k
      | zero => simp
      | succ n ih =>
        --> ih : ∑ l ∈ range n, ↑(2 * l + 1) * ∑ j ∈ range (n - l), f (j + l) = ∑ k ∈ range n, (↑k + 1) ^ 2 * f k
        --> ⊢ ∑ l ∈ range (n + 1), ↑(2 * l + 1) * ∑ j ∈ range (n + 1 - l), f (j + l) = ∑ k ∈ range (n + 1), (↑k + 1) ^ 2 * f k
        rw [sum_range_succ, sum_range_succ, ← ih]
        --> ⊢ ∑ x ∈ range n, ↑(2 * x + 1) * ∑ j ∈ range (n + 1 - x), f (j + x) + ↑(2 * n + 1) * ∑ j ∈ range (n + 1 - n), f (j + n) = ∑ l ∈ range n, ↑(2 * l + 1) * ∑ j ∈ range (n - l), f (j + l) + (↑n + 1) ^ 2 * f n
        have : ∀ l ∈ range n, ((2 * l + 1 : ℕ) : ℝ) * ∑ j ∈ range (n + 1 - l), f (j + l) =
            ((2 * l + 1 : ℕ) : ℝ) * ∑ j ∈ range (n - l), f (j + l) + ((2 * l + 1 : ℕ) : ℝ) * f n := fun l hl => by
          --> l : ℕ;  hl : l ∈ range n
          --> ⊢ ↑(2 * l + 1) * ∑ j ∈ range (n + 1 - l), f (j + l) = … + ↑(2 * l + 1) * f n
          have hl := mem_range.1 hl
          --> hl : l < n
          rw [show n + 1 - l = (n - l) + 1 by omega, sum_range_succ, show n - l + l = n by omega]; /-> ⊢ ↑(2 * l + 1) * (∑ x ∈ range (n - l), f (x + l) + f n) = … -/ ring
        rw [sum_congr rfl this, sum_add_distrib, ← sum_mul]
        --> ⊢ ∑ x ∈ range n, ↑(2 * x + 1) * ∑ j ∈ range (n - x), f (j + x) + (∑ i ∈ range n, ↑(2 * i + 1)) * f n + … = …
        have odd : ∑ l ∈ range n, ((2 * l + 1 : ℕ) : ℝ) = (n : ℝ) ^ 2 := by
          clear ih this
          induction n with
          --> ⊢ ∑ l ∈ range 0, ↑(2 * l + 1) = ↑0 ^ 2
          | zero => simp
          --> ih : ∑ l ∈ range n, ↑(2 * l + 1) = ↑n ^ 2  ⊢ ∑ l ∈ range (n + 1), ↑(2 * l + 1) = ↑(n + 1) ^ 2
          | succ n ih => rw [sum_range_succ, ih]; push_cast; /-> ⊢ ↑n ^ 2 + (2 * ↑n + 1) = (↑n + 1) ^ 2 -/ ring
        rw [odd, show n + 1 - n = 1 by omega]
        --> ⊢ … + ↑n ^ 2 * f n + ↑(2 * n + 1) * ∑ j ∈ range 1, f (j + n) = …
        simp
        --> ⊢ ∑ x ∈ range n, (2 * ↑x + 1) * ∑ j ∈ range (n - x), f (j + x) + ↑n ^ 2 * f n + (2 * ↑n + 1) * f n = ∑ x ∈ range n, (2 * ↑x + 1) * ∑ j ∈ range (n - x), f (j + x) + (↑n + 1) ^ 2 * f n
        ring
    rw [gen be_sh fun k => bohrLevel 4 be_sh - bohrLevel 4 k]
    --> ⊢ ∑ k ∈ range be_sh, (↑k + 1) ^ 2 * (bohrLevel 4 be_sh - bohrLevel 4 k) = …
    refine sum_congr rfl fun k _ => ?_
    --> k : ℕ;  x✝ : k ∈ range be_sh
    --> ⊢ (↑k + 1) ^ 2 * (bohrLevel 4 be_sh - bohrLevel 4 k) = (↑k + 1) ^ 2 * (be_e + (4 / (↑k + 1)) ^ 2 / 2)
    rw [e, bohrLevel]; /-> ⊢ (↑k + 1) ^ 2 * (be_e - -(4 / (↑k + 1)) ^ 2 / 2) = (↑k + 1) ^ 2 * (be_e + (4 / (↑k + 1)) ^ 2 / 2) -/ ring

theorem be_lower : be_total ≤ (molecule 4 2 beryllium).groundEnergy := by
  have z3 : (!₂[0, 0, 0] : Space) = 0 := by ext i; fin_cases i <;> rfl
  rw [(regular_molecule 4 2 beryllium).le_groundEnergy_iff_states]
  --> ⊢ ∀ (ψ : (Fin 4 → Space) → ℝ), (molecule 4 2 beryllium).IsState ψ → be_total ≤ (molecule 4 2 beryllium).energy ψ
  rintro ψ ⟨smooth, compact, hP, normal⟩
  --> ψ : (Fin 4 → Space) → ℝ;  smooth : ContDiff ℝ (↑⊤) ψ;  compact : HasCompactSupport ψ
  --> hP : (molecule 4 2 beryllium).Allowed ψ;  normal : ∫ (x : Fin 4 → Space), ψ x ^ 2 = 1
  have hψ : Test ψ := ⟨smooth, compact⟩
  have hP' : Pauli 2 ψ := hP
  have ψ2 := hψ.rapid.pow 2
  --> ψ2 : Rapid fun x => ψ x ^ 2
  have rm (p : ℕ) := (mo_trial h.a p).rapid
  --> rm : ∀ (p : ℕ), Rapid (mo p)
  obtain ⟨m, hγ, hΓ⟩ := exists_spinOrbitals (n := be_N) (up := 2) (· % 2) (f := fun p => mo (p / 2)) (by norm_num) hP' hψ.rapid normal
    (fun p _ => rm _) (by
      --> ⊢ psd be_N fun p q => SpinOrbitals.δ p q - SpinOrbitals.δ (p % 2) (q % 2) * ∫ (y : Space), mo (p / 2) y * mo (q / 2) y
      refine psd_congr h.spin fun p _ q _ => ?_
      --> p : ℕ;  x✝¹ : p < be_N;  q : ℕ;  x✝ : q < be_N
      --> ⊢ ((if p = q then 1 else 0) - if p % 2 = q % 2 then be_S (p / 2) (q / 2) else 0) = …
      simp only [SpinOrbitals.δ, mo_overlap h.a]
      --> ⊢ … = (if p = q then 1 else 0) - (if p % 2 = q % 2 then 1 else 0) * be_S (p / 2) (q / 2)
      split_ifs <;> simp)
  --> m : SpinOrbitals (fun x => x % 2) (spinCount 4 2)
  --> hγ : ∀ p < be_N, ∀ q < be_N, p % 2 = q % 2 → m.γ p q = spinRdm₁ 2 ψ (p % 2) (mo (p / 2)) (mo (q / 2))
  --> hΓ : ∀ p < be_N, ∀ q < be_N, ∀ r < be_N, ∀ s < be_N, p % 2 = r % 2 → q % 2 = s % 2 → m.Γ p q r s = spinRdm₂ 2 ψ (p % 2) (q % 2) (mo (p / 2)) (mo (q / 2)) (mo (r / 2)) (mo (s / 2))
  have cert := certificate m be_N be_k be_f h.G h.Q h.slack (z := be_z) (fun p q r s => by rw [be_z]) h.two h.one
  -- one electron
  --> cert : -ce_const be_N ≤ ∑ p ∈ range be_N, ∑ q ∈ range be_N, ∑ r ∈ range be_N, ∑ s ∈ range be_N, be_f p q r s * m.Γ p q r s - ∑ p ∈ range be_N, ∑ q ∈ range be_N, be_k p q * m.γ p q
  have one (s : ℕ) := lift_spin (N := 4) (up := 2) (t := range be_m) (M := fun i j => (1 + be_eps) * be_B i j) (f := mo) s (by norm_num) hψ
    (by fun_prop) (fun a _ => rm a) fun u hu => shells h hu
  --> one : ∀ (s : ℕ), (↑(spinCount 4 2 s) * (be_e - (1 + 1 / be_eps) * be_eta) * ∫ (x : Config 4), ψ x ^ 2) - ∑ a ∈ range be_m, ∑ b ∈ range be_m, (1 + be_eps) * be_B a b * spinRdm₁ 2 ψ s (mo a) (mo b) ≤ ∑ i with spin 2 i = s, ((∫ (x : Config 4), gradSqOf i ψ x) / 2 + ∫ (x : Config 4), -4 / ‖x i - 0‖ * ψ x ^ 2)
  have ones := add_spins (one 0) (one 1)
  have K : ∑ p ∈ range be_N, ∑ q ∈ range be_N, be_k p q * m.γ p q =
      ∑ s ∈ range 2, ∑ a ∈ range be_m, ∑ b ∈ range be_m, (1 + be_eps) * be_B a b * spinRdm₁ 2 ψ s (mo a) (mo b) := by
    rw [be_N, evenodd]
    --> ⊢ ∑ s ∈ range 2, ∑ a ∈ range be_M, ∑ q ∈ range (2 * be_M), be_k (2 * a + s) q * m.γ (2 * a + s) q = …
    refine sum_congr rfl fun s hs => ?_
    --> s : ℕ;  hs : s ∈ range 2
    --> ⊢ ∑ a ∈ range be_M, ∑ q ∈ range (2 * be_M), be_k (2 * a + s) q * m.γ (2 * a + s) q = ∑ a ∈ range be_m, ∑ b ∈ range be_m, (1 + be_eps) * be_B a b * spinRdm₁ 2 ψ s (mo a) (mo b)
    have sub : range be_m ⊆ range be_M := range_subset_range.2 h.mM
    rw [← sum_subset sub fun a ha ha' => ?_]
    --> ⊢ ∑ x ∈ range be_m, ∑ q ∈ range (2 * be_M), be_k (2 * x + s) q * m.γ (2 * x + s) q = …
    · refine sum_congr rfl fun a ha => ?_
      --> a : ℕ;  ha : a ∈ range be_m  ⊢ ∑ q ∈ range (2 * be_M), be_k (2 * a + s) q * m.γ (2 * a + s) q = …
      rw [evenodd]
      --> ⊢ ∑ s_1 ∈ range 2, ∑ a_1 ∈ range be_M, be_k (2 * a + s) (2 * a_1 + s_1) * m.γ (2 * a + s) (2 * a_1 + s_1) = …
      have hs' := mem_range.1 hs
      --> hs' : s < 2
      rw [sum_eq_single_of_mem s hs fun t ht hts => ?_]
      --> ⊢ ∑ a_1 ∈ range be_M, be_k (2 * a + s) (2 * a_1 + s) * m.γ (2 * a + s) (2 * a_1 + s) = …
      · rw [← sum_subset sub fun b hb hb' => ?_]
        --> ⊢ ∑ x ∈ range be_m, be_k (2 * a + s) (2 * x + s) * m.γ (2 * a + s) (2 * x + s) = …
        · refine sum_congr rfl fun b hb => ?_
          --> b : ℕ;  hb : b ∈ range be_m  ⊢ be_k (2 * a + s) (2 * b + s) * m.γ (2 * a + s) (2 * b + s) = …
          have a1 := mem_range.1 (sub ha)
          --> a1 : a < be_M
          have b1 := mem_range.1 (sub hb)
          --> b1 : b < be_M
          rw [hγ _ (by rw [be_N]; omega) _ (by rw [be_N]; omega) (by rw [(eo hs).2, (eo hs).2]), be_k, (eo hs).1, (eo hs).2, (eo hs).1, (eo hs).2,
            if_pos ⟨rfl, mem_range.1 ha, mem_range.1 hb⟩]
        --> b : ℕ;  hb : b ∈ range be_M;  hb' : b ∉ range be_m
        --> ⊢ be_k (2 * a + s) (2 * b + s) * m.γ (2 * a + s) (2 * b + s) = 0
        · rw [be_k, (eo hs).1, (eo hs).2, (eo hs).1, (eo hs).2, if_neg fun hh => hb' (mem_range.2 hh.2.2), zero_mul]
      --> t : ℕ;  ht : t ∈ range 2;  hts : t ≠ s
      --> ⊢ ∑ a_1 ∈ range be_M, be_k (2 * a + s) (2 * a_1 + t) * m.γ (2 * a + s) (2 * a_1 + t) = 0
      · exact sum_eq_zero fun b _ => by
          --> b : ℕ;  x✝ : b ∈ range be_M  ⊢ be_k (2 * a + s) (2 * b + t) * m.γ (2 * a + s) (2 * b + t) = 0
          rw [be_k, (eo hs).2, (eo ht).2, if_neg fun hh => hts hh.1.symm, zero_mul]
    --> a : ℕ;  ha : a ∈ range be_M;  ha' : a ∉ range be_m
    --> ⊢ ∑ q ∈ range (2 * be_M), be_k (2 * a + s) q * m.γ (2 * a + s) q = 0
    · exact sum_eq_zero fun q _ => by
        --> q : ℕ;  x✝ : q ∈ range (2 * be_M)
        rw [be_k, (eo hs).1, if_neg fun hh => ha' (mem_range.2 hh.2.1), zero_mul]
  -- pairs
  have wV : Weight fun y : Config 2 => 1 / ‖y 0 - y 1‖ := by fun_prop
  have two (s t : ℕ) := lift_pairs (N := 4) (up := 2) (I := range be_MM) (M := be_F) (f := fun i => mo (i / be_M)) (g := fun i => mo (i % be_M))
    s t hP' hψ wV (fun a _ => ⟨rm _, rm _⟩) fun u hu _ => pair_bound h.a u hu
  --> two : ∀ (s t : ℕ), ∑ a ∈ range be_MM, ∑ b ∈ range be_MM, be_F a b * spinRdm₂ 2 ψ s t (mo (a / be_M)) (mo (a % be_M)) (mo (b / be_M)) (mo (b % be_M)) ≤ ∑ i with spin 2 i = s, ∑ j with spin 2 j = t ∧ j ≠ i, ∫ (x : Config 4), 1 / ‖![x i, x j] 0 - ![x i, x j] 1‖ * ψ x ^ 2
  have pairs := sum_pairs_by_spin 2 fun i j : Fin 4 => ∫ x : Config 4, 1 / ‖x i - x j‖ * ψ x ^ 2
  --> pairs : ∑ i, ∑ j < i, ((∫ (x : Config 4), 1 / ‖x i - x j‖ * ψ x ^ 2) + ∫ (x : Config 4), 1 / ‖x j - x i‖ * ψ x ^ 2) = ∑ s ∈ range 2, ∑ t ∈ range 2, ∑ i with spin 2 i = s, ∑ j with spin 2 j = t ∧ j ≠ i, ∫ (x : Config 4), 1 / ‖x i - x j‖ * ψ x ^ 2
  have F : 2 * ∑ p ∈ range be_N, ∑ q ∈ range be_N, ∑ r ∈ range be_N, ∑ s ∈ range be_N, be_f p q r s * m.Γ p q r s =
      ∑ s ∈ range 2, ∑ t ∈ range 2, ∑ i ∈ range be_MM, ∑ j ∈ range be_MM, be_F i j *
        spinRdm₂ 2 ψ s t (mo (i / be_M)) (mo (i % be_M)) (mo (j / be_M)) (mo (j % be_M)) := by
    have flat (s t : ℕ) := flat2 be_M (fun i j => be_F i j * spinRdm₂ 2 ψ s t (mo (i / be_M)) (mo (i % be_M)) (mo (j / be_M)) (mo (j % be_M)))
      (fun a b c d => be_F (a * be_M + b) (c * be_M + d) * spinRdm₂ 2 ψ s t (mo a) (mo b) (mo c) (mo d)) fun a _ b hb c _ d hd => by
        --> s t a : ℕ;  x✝¹ : a < be_M;  b : ℕ;  hb : b < be_M;  c : ℕ;  x✝ : c < be_M;  d : ℕ;  hd : d < be_M
        --> ⊢ be_F (a * be_M + b) (c * be_M + d) * spinRdm₂ 2 ψ s t (mo ((a * be_M + b) / be_M)) (mo ((a * be_M + b) % be_M)) (mo ((c * be_M + d) / be_M)) (mo ((c * be_M + d) % be_M)) = be_F (a * be_M + b) (c * be_M + d) * spinRdm₂ 2 ψ s t (mo a) (mo b) (mo c) (mo d)
        rw [(dm hb).1, (dm hb).2, (dm hd).1, (dm hd).2]
    --> flat : ∀ (s t : ℕ), ∑ i ∈ range (be_M * be_M), ∑ j ∈ range (be_M * be_M), be_F i j * spinRdm₂ 2 ψ s t (mo (i / be_M)) (mo (i % be_M)) (mo (j / be_M)) (mo (j % be_M)) = ∑ p ∈ range be_M, ∑ q ∈ range be_M, ∑ r ∈ range be_M, ∑ s_1 ∈ range be_M, be_F (p * be_M + q) (r * be_M + s_1) * spinRdm₂ 2 ψ s t (mo p) (mo q) (mo r) (mo s_1)
    simp only [be_MM, flat]
    --> ⊢ … = ∑ x ∈ range 2, ∑ t ∈ range 2, ∑ p ∈ range be_M, ∑ q ∈ range be_M, ∑ r ∈ range be_M, ∑ s ∈ range be_M, be_F (p * be_M + q) (r * be_M + s) * spinRdm₂ 2 ψ x t (mo p) (mo q) (mo r) (mo s)
    rw [be_N, mul_sum, evenodd]
    --> ⊢ ∑ s ∈ range 2, ∑ a ∈ range be_M, 2 * ∑ q ∈ range (2 * be_M), ∑ r ∈ range (2 * be_M), ∑ s_1 ∈ range (2 * be_M), be_f (2 * a + s) q r s_1 * m.Γ (2 * a + s) q r s_1 = …
    refine sum_congr rfl fun s hs => ?_
    --> s : ℕ;  hs : s ∈ range 2
    --> ⊢ … = ∑ t ∈ range 2, ∑ p ∈ range be_M, ∑ q ∈ range be_M, ∑ r ∈ range be_M, ∑ s_1 ∈ range be_M, be_F (p * be_M + q) (r * be_M + s_1) * spinRdm₂ 2 ψ s t (mo p) (mo q) (mo r) (mo s_1)
    simp only [mul_sum (s := range (2 * be_M))]
    --> ⊢ ∑ x ∈ range be_M, ∑ x_1 ∈ range (2 * be_M), ∑ x_2 ∈ range (2 * be_M), ∑ i ∈ range (2 * be_M), 2 * (be_f (2 * x + s) x_1 x_2 i * m.Γ (2 * x + s) x_1 x_2 i) = …
    have inner : ∀ a ∈ range be_M, ∑ q ∈ range (2 * be_M), ∑ r ∈ range (2 * be_M), ∑ u ∈ range (2 * be_M), 2 * (be_f (2 * a + s) q r u * m.Γ (2 * a + s) q r u) =
        ∑ t ∈ range 2, ∑ b ∈ range be_M, ∑ c ∈ range be_M, ∑ d ∈ range be_M,
          be_F (a * be_M + b) (c * be_M + d) * spinRdm₂ 2 ψ s t (mo a) (mo b) (mo c) (mo d) := fun a ha => by
      --> a : ℕ;  ha : a ∈ range be_M
      --> ⊢ ∑ q ∈ range (2 * be_M), ∑ r ∈ range (2 * be_M), ∑ u ∈ range (2 * be_M), 2 * (be_f (2 * a + s) q r u * m.Γ (2 * a + s) q r u) = ∑ t ∈ range 2, ∑ b ∈ range be_M, ∑ c ∈ range be_M, ∑ d ∈ range be_M, be_F (a * be_M + b) (c * be_M + d) * spinRdm₂ 2 ψ s t (mo a) (mo b) (mo c) (mo d)
      rw [evenodd]
      --> ⊢ ∑ s_1 ∈ range 2, ∑ a_1 ∈ range be_M, ∑ r ∈ range (2 * be_M), ∑ u ∈ range (2 * be_M), 2 * (be_f (2 * a + s) (2 * a_1 + s_1) r u * m.Γ (2 * a + s) (2 * a_1 + s_1) r u) = …
      refine sum_congr rfl fun t ht => sum_congr rfl fun b hb => ?_
      --> t : ℕ;  ht : t ∈ range 2;  b : ℕ;  hb : b ∈ range be_M
      --> ⊢ ∑ r ∈ range (2 * be_M), ∑ u ∈ range (2 * be_M), 2 * (be_f (2 * a + s) (2 * b + t) r u * m.Γ (2 * a + s) (2 * b + t) r u) = …
      rw [evenodd, sum_eq_single_of_mem s hs fun s' hs' ne => ?_]
      --> ⊢ ∑ a_1 ∈ range be_M, ∑ u ∈ range (2 * be_M), 2 * (be_f (2 * a + s) (2 * b + t) (2 * a_1 + s) u * m.Γ (2 * a + s) (2 * b + t) (2 * a_1 + s) u) = …
      · refine sum_congr rfl fun c hc => ?_
        --> c : ℕ;  hc : c ∈ range be_M
        --> ⊢ ∑ u ∈ range (2 * be_M), 2 * (be_f (2 * a + s) (2 * b + t) (2 * c + s) u * m.Γ (2 * a + s) (2 * b + t) (2 * c + s) u) = …
        rw [evenodd, sum_eq_single_of_mem t ht fun t' ht' ne => ?_]
        --> ⊢ ∑ a_1 ∈ range be_M, 2 * (be_f (2 * a + s) (2 * b + t) (2 * c + s) (2 * a_1 + t) * m.Γ (2 * a + s) (2 * b + t) (2 * c + s) (2 * a_1 + t)) = …
        · refine sum_congr rfl fun d hd => ?_
          --> d : ℕ;  hd : d ∈ range be_M
          --> ⊢ 2 * (be_f (2 * a + s) (2 * b + t) (2 * c + s) (2 * d + t) * m.Γ (2 * a + s) (2 * b + t) (2 * c + s) (2 * d + t)) = …
          have a1 := mem_range.1 ha
          --> a1 : a < be_M
          have b1 := mem_range.1 hb
          --> b1 : b < be_M
          have c1 := mem_range.1 hc
          --> c1 : c < be_M
          have d1 := mem_range.1 hd
          --> d1 : d < be_M
          have s1 := mem_range.1 hs
          --> s1 : s < 2
          have t1 := mem_range.1 ht
          --> t1 : t < 2
          rw [hΓ _ (by rw [be_N]; omega) _ (by rw [be_N]; omega) _ (by rw [be_N]; omega) _ (by rw [be_N]; /-> ⊢ 2 * d + t < 2 * be_M -/ omega)
            (by rw [(eo hs).2, (eo hs).2]) (by rw [(eo ht).2, (eo ht).2]), be_f, (eo hs).1, (eo hs).2, (eo ht).1, (eo ht).2,
            (eo hs).1, (eo hs).2, (eo ht).1, (eo ht).2, if_pos ⟨rfl, rfl⟩]
          --> ⊢ 2 * (be_F (a * be_M + b) (c * be_M + d) / 2 * …) = be_F (a * be_M + b) (c * be_M + d) * spinRdm₂ 2 ψ s t (mo a) (mo b) (mo c) (mo d)
          ring
        --> t' : ℕ;  ht' : t' ∈ range 2;  ne : t' ≠ t
        --> ⊢ ∑ a_1 ∈ range be_M, 2 * (be_f (2 * a + s) (2 * b + t) (2 * c + s) (2 * a_1 + t') * m.Γ (2 * a + s) (2 * b + t) (2 * c + s) (2 * a_1 + t')) = 0
        · exact sum_eq_zero fun d _ => by
            --> d : ℕ;  x✝ : d ∈ range be_M
            --> ⊢ 2 * (be_f (2 * a + s) (2 * b + t) (2 * c + s) (2 * d + t') * m.Γ (2 * a + s) (2 * b + t) (2 * c + s) (2 * d + t')) = 0
            rw [be_f, (eo ht).2, (eo ht').2, if_neg fun hh => ne hh.2.symm, zero_mul, mul_zero]
      --> s' : ℕ;  hs' : s' ∈ range 2;  ne : s' ≠ s
      --> ⊢ ∑ a_1 ∈ range be_M, ∑ u ∈ range (2 * be_M), 2 * (be_f (2 * a + s) (2 * b + t) (2 * a_1 + s') u * m.Γ (2 * a + s) (2 * b + t) (2 * a_1 + s') u) = 0
      · exact sum_eq_zero fun c _ => sum_eq_zero fun u _ => by
          --> c : ℕ;  x✝¹ : c ∈ range be_M;  u : ℕ;  x✝ : u ∈ range (2 * be_M)
          --> ⊢ 2 * (be_f (2 * a + s) (2 * b + t) (2 * c + s') u * m.Γ (2 * a + s) (2 * b + t) (2 * c + s') u) = 0
          rw [be_f, (eo hs).2, (eo hs').2, if_neg fun hh => ne hh.1.symm, zero_mul, mul_zero]
    rw [sum_congr rfl inner, sum_comm]
  have pairs2 : ∑ s ∈ range 2, ∑ t ∈ range 2, ∑ i ∈ range be_MM, ∑ j ∈ range be_MM, be_F i j *
        spinRdm₂ 2 ψ s t (mo (i / be_M)) (mo (i % be_M)) (mo (j / be_M)) (mo (j % be_M)) ≤
      2 * ∑ i : Fin 4, ∑ j ∈ Iio i, ∫ x : Config 4, 1 / ‖x i - x j‖ * ψ x ^ 2 := by
    have e : 2 * ∑ i : Fin 4, ∑ j ∈ Iio i, ∫ x : Config 4, 1 / ‖x i - x j‖ * ψ x ^ 2 = ∑ i : Fin 4, ∑ j ∈ Iio i,
        ((∫ x : Config 4, 1 / ‖x i - x j‖ * ψ x ^ 2) + ∫ x : Config 4, 1 / ‖x j - x i‖ * ψ x ^ 2) := by
      rw [mul_sum]
      --> ⊢ ∑ i, 2 * … = …
      refine sum_congr rfl fun i _ => ?_
      --> i : Fin 4;  x✝ : i ∈ univ
      --> ⊢ 2 * ∑ j < i, ∫ (x : Config 4), 1 / ‖x i - x j‖ * ψ x ^ 2 = ∑ j < i, ((∫ (x : Config 4), 1 / ‖x i - x j‖ * ψ x ^ 2) + ∫ (x : Config 4), 1 / ‖x j - x i‖ * ψ x ^ 2)
      rw [mul_sum]
      --> ⊢ ∑ i_1 < i, 2 * ∫ (x : Config 4), 1 / ‖x i - x i_1‖ * ψ x ^ 2 = …
      refine sum_congr rfl fun j _ => ?_
      --> j : Fin 4;  x✝ : j ∈ Iio i  ⊢ 2 * ∫ (x : Config 4), 1 / ‖x i - x j‖ * ψ x ^ 2 = … + …
      have : ∀ x : Config 4, ‖x j - x i‖ = ‖x i - x j‖ := fun x => norm_sub_rev _ _
      simp only [this]; /-> ⊢ … = … + ∫ (x : Config 4), 1 / ‖x i - x j‖ * ψ x ^ 2 -/ ring
    rw [e, pairs]
    --> ⊢ … ≤ ∑ s ∈ range 2, ∑ t ∈ range 2, ∑ i with spin 2 i = s, ∑ j with spin 2 j = t ∧ j ≠ i, …
    exact sum_le_sum fun s _ => sum_le_sum fun t _ => two s t
  -- the energy
  have wp := (regular_molecule 4 2 beryllium).weight
  --> wp : Weight (molecule 4 2 beryllium).potential
  rw [energy_eq wp hψ.trial]
  --> ⊢ be_total ≤ ∑ i, (∫ (x : Config 4), gradSqOf i ψ x) / (2 * (molecule 4 2 beryllium).mass i) + ∫ (x : Fin 4 → Space), (molecule 4 2 beryllium).potential x * ψ x ^ 2
  have iV (i : Fin 4) : Integrable fun x : Config 4 => -4 / ‖x i - 0‖ * ψ x ^ 2 := by
    have : Weight fun x : Config 4 => -4 / ‖x i - 0‖ := by fun_prop
    exact (this.mul_rapid ψ2).integrable
  have iW (i j : Fin 4) (hij : i ≠ j) : Integrable fun x : Config 4 => 1 / ‖x i - x j‖ * ψ x ^ 2 := by
    have : Weight fun x : Config 4 => 1 / ‖x i - x j‖ := by fun_prop (disch := assumption)
    exact (this.mul_rapid ψ2).integrable
  have V : ∫ x, (molecule 4 2 beryllium).potential x * ψ x ^ 2 = (∑ i : Fin 4, ∫ x : Config 4, -4 / ‖x i - 0‖ * ψ x ^ 2) +
      ∑ i : Fin 4, ∑ j ∈ Iio i, ∫ x : Config 4, 1 / ‖x i - x j‖ * ψ x ^ 2 := by
    have j1 : ∀ i ∈ (univ : Finset (Fin 4)), ∀ j ∈ Iio i, Integrable fun x : Config 4 => 1 / ‖x i - x j‖ * ψ x ^ 2 :=
      fun i _ j hj => iW i j (ne_of_gt (mem_Iio.1 hj))
    rw [← integral_finsetSum _ fun i _ => iV i, sum_congr rfl fun i hi => (integral_finsetSum _ (j1 i hi)).symm,
      ← integral_finsetSum _ fun i hi => integrable_finsetSum _ (j1 i hi),
      ← integral_add (integrable_finsetSum _ fun i _ => iV i) (integrable_finsetSum _ fun i hi => integrable_finsetSum _ (j1 i hi))]
    --> ⊢ … = ∫ (a : Config 4), ∑ i, -4 / ‖a i - 0‖ * ψ a ^ 2 + ∑ i, ∑ i_1 < i, 1 / ‖a i - a i_1‖ * ψ a ^ 2
    congr 1 with x
    --> x : Fin 4 → Space  ⊢ … = ∑ i, -4 / ‖x i - 0‖ * ψ x ^ 2 + ∑ i, ∑ i_1 < i, 1 / ‖x i - x i_1‖ * ψ x ^ 2
    have : (molecule 4 2 beryllium).potential x = ∑ i : Fin 4, -4 / ‖x i - 0‖ + ∑ i : Fin 4, ∑ j ∈ Iio i, 1 / ‖x i - x j‖ := by
      simp only [molecule, coulomb, beryllium, nuclearRepulsion, List.map_cons, List.map_nil, List.sum_cons, List.sum_nil, z3, add_zero,
        sum_sub_distrib, neg_div, sum_neg_distrib]
      --> ⊢ ∑ x_1, ∑ j < x_1, 1 / ‖x x_1 - x j‖ - ∑ x_1, 4 / ‖x x_1 - 0‖ = -∑ x_1, 4 / ‖x x_1 - 0‖ + ∑ x_1, ∑ j < x_1, 1 / ‖x x_1 - x j‖
      ring
    rw [this, add_mul, sum_mul, sum_mul]
    --> ⊢ ∑ i, -4 / ‖x i - 0‖ * ψ x ^ 2 + ∑ i, (∑ j < i, 1 / ‖x i - x j‖) * ψ x ^ 2 = …
    congr 1
    --> ⊢ ∑ i, (∑ j < i, 1 / ‖x i - x j‖) * ψ x ^ 2 = ∑ i, ∑ i_1 < i, 1 / ‖x i - x i_1‖ * ψ x ^ 2
    exact sum_congr rfl fun i _ => sum_mul _ _ _
  have m1 (i : Fin 4) : (molecule 4 2 beryllium).mass i = 1 := rfl
  simp only [m1, mul_one]
  --> ⊢ be_total ≤ ∑ x, (∫ (x_1 : Config 4), gradSqOf x ψ x_1) / 2 + …
  rw [V]
  --> ⊢ be_total ≤ … + ((∑ i, ∫ (x : Config 4), -4 / ‖x i - 0‖ * ψ x ^ 2) + ∑ i, ∑ j < i, ∫ (x : Config 4), 1 / ‖x i - x j‖ * ψ x ^ 2)
  rw [sum_add_distrib] at ones
  have c0 : spinCount 4 2 0 = 2 := rfl
  have c1 : spinCount 4 2 1 = 2 := rfl
  rw [c0, c1, normal] at ones
  --> ones : ↑2 * (be_e - (1 + 1 / be_eps) * be_eta) * 1 - ∑ a ∈ range be_m, ∑ b ∈ range be_m, (1 + be_eps) * be_B a b * spinRdm₁ 2 ψ 0 (mo a) (mo b) + (↑2 * (be_e - (1 + 1 / be_eps) * be_eta) * 1 - ∑ a ∈ range be_m, ∑ b ∈ range be_m, (1 + be_eps) * be_B a b * spinRdm₁ 2 ψ 1 (mo a) (mo b)) ≤ ∑ x, (∫ (x_1 : Config 4), gradSqOf x ψ x_1) / 2 + ∑ x, ∫ (x_1 : Config 4), -4 / ‖x_1 x - 0‖ * ψ x_1 ^ 2
  rw [K, sum_range_succ, sum_range_one] at cert
  --> cert : -ce_const be_N ≤ … - (∑ a ∈ range be_m, ∑ b ∈ range be_m, (1 + be_eps) * be_B a b * spinRdm₁ 2 ψ 0 (mo a) (mo b) + ∑ a ∈ range be_m, ∑ b ∈ range be_m, (1 + be_eps) * be_B a b * spinRdm₁ 2 ψ 1 (mo a) (mo b))
  rw [← F] at pairs2
  --> pairs2 : 2 * ∑ p ∈ range be_N, ∑ q ∈ range be_N, ∑ r ∈ range be_N, ∑ s ∈ range be_N, be_f p q r s * m.Γ p q r s ≤ …
  rw [be_total]
  --> ⊢ 4 * (be_e - (1 + 1 / be_eps) * be_eta) - ce_const be_N ≤ …
  push_cast at ones
  --> ones : 2 * (be_e - (1 + 1 / be_eps) * be_eta) * 1 - … + (2 * (be_e - (1 + 1 / be_eps) * be_eta) * 1 - …) ≤ …
  linarith

end BH
end
end

-- Module Main
def Main.Facts : Prop :=
  (((Numerics.«bh_h» (0 : ℕ)) = (0 : ℝ)) ∧ (((Numerics.«bh_h» (1 : ℕ)) = (1 : ℝ)) ∧ (((Numerics.«up_h» (0 : ℕ)) = (0 : ℝ)) ∧ (((Numerics.«up_h» (1 : ℕ)) = (1 : ℝ)) ∧ (((Numerics.«up_o» (0 : ℕ)) = (2 : ℕ)) ∧ ((Numerics.«up_o» (1 : ℕ)) = (3 : ℕ))))))) ∧
  (((((-(1 : ℝ)) + (Numerics.«be_total»)) - ((Numerics.«bh_vnn») + (Numerics.«up_E» (1 : ℕ))))) ≥ (-(0.8465 : ℝ))) ∧
  (((((-(1 : ℝ)) + (Numerics.«up_E» (0 : ℕ))) - ((Numerics.«bh_vnn») + (Numerics.«bh_lower» (1 : ℕ) (6 : ℕ))))) < (3.616 : ℝ)) ∧
  True
theorem Facts.Cell (h : _root_.Facts) : Cell.Facts :=
  ⟨h.1, h.2.1, h.2.2.1, h.2.2.2.1, h.2.2.2.2.1, h.2.2.2.2.2.1, trivial⟩
theorem Facts.Core (h : _root_.Facts) : Core.Facts :=
  ⟨h.2.2.2.2.2.2.1, h.2.2.2.2.2.2.2.1, trivial⟩
theorem Facts.Upper (h : _root_.Facts) : Upper.Facts :=
  ⟨h.2.2.2.2.2.2.2.2.1, h.2.2.2.2.2.2.2.2.2.1, h.2.2.2.2.2.2.2.2.2.2.1, trivial⟩
theorem Facts.BeL (h : _root_.Facts) : BeL.Facts := …  -- left out, as it's much like another proof
theorem Facts.Main (h : _root_.Facts) : Main.Facts := …  -- left out, as it's much like another proof
section
namespace BH
open QM Numerics

theorem zero3 : (!₂[0, 0, 0] : Space) = 0 := by ext i; fin_cases i <;> rfl
theorem ax0 : ax 0 = 0 := zero3

theorem mesh (c : Cell.Facts) (k : Core.Facts) {s : ℕ} (hs : s < 2) (h : bh_h s = 0 ∨ bh_h s = 1) : Mesh s := by
  obtain ⟨c1, c2, c3, c4, c5, c6, -⟩ := c
  --> c1 : ∀ s < 2, 0 < bh_al s ∧ 0 < bh_w0 s ∧ 0 ≤ bh_w1 s ∧ 0 ≤ bh_h s ∧ bh_n s ≤ 20000 ∧ 0 < bh_n s ∧ 0 < bh_m s ∧ bh_g s 0 ≤ 0 ∧ 2.507 < bh_g s (bh_n s) ∧ bh_t s 0 ≤ 0 ∧ bh_g s (bh_n s) + 2.507 ≤ bh_t s (bh_m s) ∧ bh_e s ≤ bh_far s (bh_g s (bh_n s)) (bh_g s (bh_n s) - 2.507)
  --> c2 : ∀ s < 2, ∀ k < 2, ∀ i < 5, 0 ≤ bh_b s k i;  c3 : ∀ s < 2, ∀ k < 2, ∀ i < 4, 0 < bh_v s k i
  --> c4 : ∀ s < 2, ∀ i < bh_n s, 0 ≤ bh_g s i ∧ 0 ≤ bh_T s i;  c5 : ∀ s < 2, ∀ i < bh_m s, 0 ≤ bh_t s i
  --> c6 : ∀ s < 2, ∀ i < bh_n s, ∀ j < bh_m s, 0 < bh_empty (bh_g s i) (bh_g s (i + 1)) (bh_t s j) (bh_t s (j + 1)) ∨ (0 < bh_t s j ∨ 0 ≤ bh_safe s (bh_g s i) (bh_g s (i + 1)) (bh_t s j) (bh_t s (j + 1))) ∧ 0 < bh_qlo (bh_g s i) (bh_t s (j + 1)) ∧ bh_e s + bh_T s i ≤ bh_cell s i (bh_g s i) (bh_g s (i + 1)) (bh_t s j) (bh_t s (j + 1))
  obtain ⟨k1, k2, -⟩ := k
  --> k1 : ∀ s < 2, 0 < bh_mu s ∧ 0 < bh_M s ∧ 384 / Real.pi * (∑ i ∈ Finset.range (bh_n s), bh_T s i * bh_shell s i + bh_mu s ^ 2 / bh_M s) ≤ 1
  --> k2 : ∀ s < 2, ∀ i < bh_n s, bh_g s i < bh_g s (i + 1)
  have a := c1 s hs
  --> a : 0 < bh_al s ∧ 0 < bh_w0 s ∧ 0 ≤ bh_w1 s ∧ 0 ≤ bh_h s ∧ bh_n s ≤ 20000 ∧ 0 < bh_n s ∧ 0 < bh_m s ∧ bh_g s 0 ≤ 0 ∧ 2.507 < bh_g s (bh_n s) ∧ bh_t s 0 ≤ 0 ∧ bh_g s (bh_n s) + 2.507 ≤ bh_t s (bh_m s) ∧ bh_e s ≤ bh_far s (bh_g s (bh_n s)) (bh_g s (bh_n s) - 2.507)
  have b := k1 s hs
  --> b : 0 < bh_mu s ∧ 0 < bh_M s ∧ 384 / Real.pi * (∑ i ∈ Finset.range (bh_n s), bh_T s i * bh_shell s i + bh_mu s ^ 2 / bh_M s) ≤ 1
  have d := c4 s hs
  --> d : ∀ i < bh_n s, 0 ≤ bh_g s i ∧ 0 ≤ bh_T s i
  obtain ⟨a1, a2, a3, a4, a5, a6, a7, a8, a9, a10, a11, a12⟩ := a
  --> a1 : 0 < bh_al s;  a2 : 0 < bh_w0 s;  a3 : 0 ≤ bh_w1 s;  a4 : 0 ≤ bh_h s;  a5 : bh_n s ≤ 20000
  --> a6 : 0 < bh_n s;  a7 : 0 < bh_m s;  a8 : bh_g s 0 ≤ 0;  a9 : 2.507 < bh_g s (bh_n s)
  --> a10 : bh_t s 0 ≤ 0;  a11 : bh_g s (bh_n s) + 2.507 ≤ bh_t s (bh_m s)
  --> a12 : bh_e s ≤ bh_far s (bh_g s (bh_n s)) (bh_g s (bh_n s) - 2.507)
  exact {
    al := a1, w0 := a2, w1 := a3, h := a4
    b := c2 s hs, v := c3 s hs
    g0 := le_antisymm a8 (d 0 a6).1
    mono := k2 s hs
    T := fun i hi => (d i hi).2
    mu := b.1, M := b.2.1, core := b.2.2
    h1 := h, n := by omega, m0 := a7, R := a9, t0 := a10, tn := a11
    t := c5 s hs, far := a12
    cell := fun i hi j hj => by simpa only [and_assoc] using c6 s hs i hi j hj }

theorem basis (c : Upper.Facts) {u : ℕ} (hu : u < 2) : Basis u := by
  obtain ⟨c1, c2, c3, -⟩ := c
  --> c1 : ∀ u < 2, up_n u ≤ 64 ∧ up_o u ≤ 3;  c2 : ∀ u < 2, ∀ p < up_n u, 0 < up_a u p
  --> c3 : ∀ u < 2, ∀ i < up_o u, 0 < up_W u i i
  exact ⟨(c1 u hu).1, c2 u hu, c3 u hu⟩

theorem sum_be (y : Space) {h : ℝ} (h0 : h = 0) (A B : Space) :
    (beryllium.map fun n => n.1 / ‖y - n.2‖).sum = 4 / ‖y‖ + h / ‖y - A‖ + h / ‖y - B‖ := by
  simp [beryllium, zero3, h0]

theorem sum_mol (y : Space) {h : ℝ} (h1 : h = 1) :
    (nuclei.map fun n => n.1 / ‖y - n.2‖).sum = 4 / ‖y‖ + h / ‖y - PA‖ + h / ‖y - PB‖ := by
  simp [nuclei, zero3, h1, PA, PB, add_assoc]

theorem vnn : nuclearRepulsion nuclei = bh_vnn := by
  have a := dA
  --> a : ‖0 - PA‖ ^ 2 = 2.507 ^ 2
  have b := dB
  --> b : ‖0 - PB‖ ^ 2 = 2.507 ^ 2
  have c := dAB
  --> c : ‖PA - PB‖ ^ 2 = 5.014 ^ 2
  have nz {x : Space} {d : ℝ} (hd : 0 ≤ d) (h : ‖x‖ ^ 2 = d ^ 2) : ‖x‖ = d :=
    (pow_left_inj₀ (norm_nonneg _) hd two_ne_zero).1 h
  have a := nz (by norm_num) a
  --> a : ‖0 - PA‖ = 2.507
  have b := nz (by norm_num) b
  --> b : ‖0 - PB‖ = 2.507
  have c := nz (by norm_num) c
  --> c : ‖PA - PB‖ = 5.014
  simp only [PA, PB] at a b c
  --> a : ‖0 - !₂[0, 0, 2.507]‖ = 2.507;  b : ‖0 - !₂[0, 0, -2.507]‖ = 2.507
  --> c : ‖!₂[0, 0, 2.507] - !₂[0, 0, -2.507]‖ = 5.014
  simp [nuclei, nuclearRepulsion, zero3, bh_vnn] at a b c ⊢
  --> a : ‖!₂[0, 0, 2.507]‖ = 2.507;  b : ‖!₂[0, 0, -2.507]‖ = 2.507
  --> ⊢ 4 / ‖!₂[0, 0, 2.507]‖ + 4 / ‖!₂[0, 0, -2.507]‖ + ‖!₂[0, 0, 2.507] - !₂[0, 0, -2.507]‖⁻¹ = 4 / 2.507 + (4 / 2.507 + 5.014⁻¹)
  rw [a, b, c]; /-> ⊢ 4 / 2.507 + 4 / 2.507 + 5.014⁻¹ = 4 / 2.507 + (4 / 2.507 + 5.014⁻¹) -/ ring

theorem befacts (c : BeL.Facts) : BeFacts := by
  obtain ⟨a1, a2, a3, a4, a5, a6, a7, a8, a9, a10, -⟩ := c
  --> a1 : 0 < be_eps ∧ be_eps ≤ 1 ∧ be_m ≤ be_M ∧ 0 ≤ ce_slack;  a2 : ∀ i < be_n, 0 < be_a i
  --> a3 : ∑ k ∈ Finset.range be_sh, (↑k + 1) ^ 2 * (be_e + (4 / (↑k + 1)) ^ 2 / 2) - ∑ i ∈ Finset.range be_m, be_B i i ≤ be_eta
  --> a4 : psd be_m fun p q => ↑(if p = q then 1 else 0) - be_S p q
  --> a5 : psd be_N fun p q => ↑(if p = q then 1 else 0) - if p % 2 = q % 2 then be_S (p / 2) (q / 2) else 0
  --> a6 : psd (be_N * be_N + 1) fun i j => ce_G i j;  a7 : psd (be_N * be_N) fun i j => ce_Q i j
  --> a8 : psd (be_N * be_N) fun i j => (be_z (i / be_N) (i % be_N) (j / be_N) (j % be_N) - be_z (i % be_N) (i / be_N) (j / be_N) (j % be_N) - be_z (i / be_N) (i % be_N) (j % be_N) (j / be_N) + be_z (i % be_N) (i / be_N) (j % be_N) (j / be_N)) / 4 + ce_pair (i / be_N) (i % be_N) (j / be_N) (j % be_N)
  --> a9 : psd be_N fun a b => ce_one be_N (be_k a b) a b
  exact ⟨a1.1, a1.2.1, a1.2.2.1, a1.2.2.2, a2, a3, psd_congr a4 fun i _ j _ => by push_cast; /-> i : ℕ;  x✝¹ : i < be_m;  j : ℕ;  x✝ : j < be_m  ⊢ (if i = j then 1 else 0) - be_S i j = (if i = j then 1 else 0) - be_S i j -/ rfl,
    psd_congr a5 fun i _ j _ => by push_cast; rfl, a6, a7, a8, a9⟩

end BH

open BH QM Numerics in
theorem main : Facts → Claim (-0.8465) ∧ ¬Claim (3.616) := by
  intro h
  --> h : Facts
  obtain ⟨m1, m2, m3, -⟩ := h.Main
  --> m1 : bh_h 0 = 0 ∧ bh_h 1 = 1 ∧ up_h 0 = 0 ∧ up_h 1 = 1 ∧ up_o 0 = 2 ∧ up_o 1 = 3
  --> m2 : -1 + be_total - (bh_vnn + up_E 1) ≥ -0.8465;  m3 : -1 + up_E 0 - (bh_vnn + bh_lower 1 6) < 3.616
  obtain ⟨h0, h1, u0, u1, o0, o1⟩ := m1
  --> h0 : bh_h 0 = 0;  h1 : bh_h 1 = 1;  u0 : up_h 0 = 0;  u1 : up_h 1 = 1;  o0 : up_o 0 = 2
  --> o1 : up_o 1 = 3
  have M1 := mesh h.Cell h.Core (s := 1) (by norm_num) (.inr h1)
  --> M1 : Mesh 1
  have B0 := basis h.Upper (u := 0) (by norm_num)
  --> B0 : Basis 0
  have B1 := basis h.Upper (u := 1) (by norm_num)
  --> B1 : Basis 1
  have lb := be_lower (befacts h.BeL)
  --> lb : be_total ≤ (molecule 4 2 beryllium).groundEnergy
  have lm := lower M1 (N := 6) (up := 3) (by norm_num) fun y => sum_mol y h1
  --> lm : ↑6 * bh_e 1 - 2 * bh_cost 1 - bh_self 1 + nuclearRepulsion nuclei ≤ (molecule 6 3 nuclei).groundEnergy
  have ub := upper B0 (nuclei := beryllium) fun y => by rw [ax0, sub_zero]; /-> y : Space  ⊢ (List.map (fun n => n.1 / ‖y - n.2‖) beryllium).sum = 4 / ‖y‖ + up_h 0 / ‖y - ax 2.507‖ + up_h 0 / ‖y - ax (-2.507)‖ -/ exact sum_be y u0 _ _
  --> ub : (molecule (up_o 0 + up_o 0) (up_o 0) beryllium).groundEnergy ≤ nuclearRepulsion beryllium + up_E 0
  have um := upper B1 (nuclei := nuclei) fun y => by rw [ax0, sub_zero]; /-> y : Space  ⊢ (List.map (fun n => n.1 / ‖y - n.2‖) nuclei).sum = 4 / ‖y‖ + up_h 1 / ‖y - ax 2.507‖ + up_h 1 / ‖y - ax (-2.507)‖ -/ exact sum_mol y u1
  --> um : (molecule (up_o 1 + up_o 1) (up_o 1) nuclei).groundEnergy ≤ nuclearRepulsion nuclei + up_E 1
  rw [o0] at ub
  --> ub : (molecule (2 + 2) 2 beryllium).groundEnergy ≤ nuclearRepulsion beryllium + up_E 0
  rw [o1] at um
  --> um : (molecule (3 + 3) 3 nuclei).groundEnergy ≤ nuclearRepulsion nuclei + up_E 1
  have be0 : nuclearRepulsion beryllium = 0 := by simp [beryllium, nuclearRepulsion]
  rw [vnn] at lm um
  --> lm : ↑6 * bh_e 1 - 2 * bh_cost 1 - bh_self 1 + bh_vnn ≤ (molecule 6 3 nuclei).groundEnergy
  --> um : (molecule (3 + 3) 3 nuclei).groundEnergy ≤ bh_vnn + up_E 1
  rw [be0] at ub
  --> ub : (molecule (2 + 2) 2 beryllium).groundEnergy ≤ 0 + up_E 0
  have q : quantity = 2 * (-1 / 2) + (molecule 4 2 beryllium).groundEnergy - (molecule 6 3 nuclei).groundEnergy := by
    rw [quantity, hyd]
  norm_num [bh_lower] at m2 m3 lb lm ub um
  --> m2 : bh_vnn + up_E 1 ≤ -1 + be_total + 1693 / 2000
  --> m3 : -1 + up_E 0 - (bh_vnn + (6 * bh_e 1 - 2 * bh_cost 1 - bh_self 1)) < 452 / 125
  --> lm : 6 * bh_e 1 - 2 * bh_cost 1 - bh_self 1 + bh_vnn ≤ (molecule 6 3 nuclei).groundEnergy
  --> ub : (molecule (2 + 2) 2 beryllium).groundEnergy ≤ up_E 0
  constructor
  --> ⊢ Claim (-0.8465)
  · unfold Claim; rw [q]; /-> ⊢ -0.8465 ≤ 2 * (-1 / 2) + (molecule 4 2 beryllium).groundEnergy - (molecule 6 3 nuclei).groundEnergy -/ linarith
  --> ⊢ ¬Claim 3.616
  · unfold Claim; rw [q]; /-> ⊢ ¬3.616 ≤ 2 * (-1 / 2) + (molecule 4 2 beryllium).groundEnergy - (molecule 6 3 nuclei).groundEnergy -/ linarith
end
```
